# B₂H₆ with six protons moving: bounds proved in Lean

## Problem

I want rigorous lower and upper bounds on the lowest energy, in hartree, of the following system. Start from the cluster B₂H₆, and replace its hydrogen nuclei by six protons, treated quantum mechanically like the 16 electrons and free to go anywhere. The other nuclei stay fixed. The lowest energy is the infimum of the spectrum, whether or not the particles stay together. The Hamiltonian is the nonrelativistic Coulomb one for point charges, with no other interaction. Energies include the repulsion of the fixed nuclei. The Lean file below gives their positions in bohr, and the masses in electron masses. Any total spin is allowed: the file shares identical particles evenly among their spin projections, which loses no energy level.

## Result

The exact value is between -75.8106 and -52.5308. The bounds differ by 31% of the size of the lower one.

## The claim in Lean 4

```lean
import Mathlib

open MeasureTheory

abbrev Space := EuclideanSpace ℝ (Fin 3)

/-- `N` quantum particles: their masses, their potential energy, and a condition on their wave function. -/
structure Particles (N : ℕ) where
  mass : Fin N → ℝ
  potential : (Fin N → Space) → ℝ
  Allowed : ((Fin N → Space) → ℝ) → Prop

def Particles.IsState {N : ℕ} (S : Particles N) (ψ : (Fin N → Space) → ℝ) : Prop :=
  ContDiff ℝ (⊤ : ℕ∞) ψ ∧ HasCompactSupport ψ ∧ S.Allowed ψ ∧ ∫ x, ψ x ^ 2 = 1

noncomputable def kinetic {N : ℕ} (mass : Fin N → ℝ) (ψ : (Fin N → Space) → ℝ)
    (x : Fin N → Space) : ℝ :=
  ∑ i, ∑ k, fderiv ℝ ψ x (Pi.single i (EuclideanSpace.single k 1)) ^ 2 / (2 * mass i)

noncomputable def Particles.energy {N : ℕ} (S : Particles N) (ψ : (Fin N → Space) → ℝ) : ℝ :=
  ∫ x, (kinetic S.mass ψ x + S.potential x * ψ x ^ 2)

noncomputable def Particles.groundEnergy {N : ℕ} (S : Particles N) : ℝ :=
  sInf (S.energy '' {ψ | S.IsState ψ})

/-- The Pauli principle for electrons, of which the first `up` have spin up and the rest spin down. -/
def Pauli {N : ℕ} (up : ℕ) (ψ : (Fin N → Space) → ℝ) : Prop :=
  ∀ i j : Fin N, i ≠ j → (i.val < up ↔ j.val < up) → ∀ x, ψ (x ∘ Equiv.swap i j) = -ψ x

/-- The Coulomb energy of electrons at `x`, among nuclei given as (charge, position). -/
noncomputable def coulomb {N : ℕ} (nuclei : List (ℝ × Space)) (x : Fin N → Space) : ℝ :=
  ∑ i, ((∑ j ∈ Finset.Iio i, 1 / ‖x i - x j‖) - (nuclei.map fun n => n.1 / ‖x i - n.2‖).sum)

/-- The Coulomb repulsion of the nuclei, with each pair counted once. -/
noncomputable def nuclearRepulsion : List (ℝ × Space) → ℝ
  | [] => 0
  | n :: rest => (rest.map fun m => n.1 * m.1 / ‖n.2 - m.2‖).sum + nuclearRepulsion rest

/-- `N` electrons, `up` of them with spin up, among fixed nuclei. -/
noncomputable def molecule (N up : ℕ) (nuclei : List (ℝ × Space)) : Particles N where
  mass _ := 1
  potential x := coulomb nuclei x + nuclearRepulsion nuclei
  Allowed := Pauli up

/-- The same particles, with a further condition on their wave function. -/
def Particles.restrict {N : ℕ} (S : Particles N) (P : ((Fin N → Space) → ℝ) → Prop) : Particles N :=
  { S with Allowed := fun ψ => S.Allowed ψ ∧ P ψ }

/-- The same particles, with `V` added to their potential energy. -/
def Particles.perturb {N : ℕ} (S : Particles N) (V : (Fin N → Space) → ℝ) : Particles N :=
  { S with potential := fun x => S.potential x + V x }

/-- The energy levels, by the min-max principle. They are counted from 0, with multiplicity. -/
noncomputable def Particles.level {N : ℕ} (S : Particles N) (k : ℕ) : ℝ :=
  sInf {E | ∃ ψ : Fin (k + 1) → (Fin N → Space) → ℝ, ∀ c : Fin (k + 1) → ℝ, ∑ a, c a ^ 2 = 1 →
    S.IsState (∑ a, c a • ψ a) ∧ S.energy (∑ a, c a • ψ a) ≤ E}

noncomputable def mean {N : ℕ} (f ψ : (Fin N → Space) → ℝ) : ℝ :=
  ∫ x, f x * ψ x ^ 2

/-- The value of `A` in the ground state, or its least value if there are several: the lower limit of
`A ψ` as the energy of `ψ` tends to the lowest. -/
noncomputable def Particles.groundValue {N : ℕ} (S : Particles N) (A : ((Fin N → Space) → ℝ) → ℝ) : ℝ :=
  sSup {a | ∃ ε > 0, ∀ ψ, S.IsState ψ → S.energy ψ ≤ S.groundEnergy + ε → a ≤ A ψ}

/-- Moving point charges, among any fixed nuclei. Particles with the same label are identical and have
the same spin projection. They are bosons if that label is in `bosons`, and otherwise fermions. -/
noncomputable def moving (N : ℕ) (mass charge : Fin N → ℝ) (label : Fin N → ℕ) (bosons : List ℕ)
    (fixed : List (ℝ × Space)) : Particles N where
  mass := mass
  potential x := (∑ i, ((∑ j ∈ Finset.Iio i, charge i * charge j / ‖x i - x j‖) +
    (fixed.map fun n => charge i * n.1 / ‖x i - n.2‖).sum)) + nuclearRepulsion fixed
  Allowed ψ := ∀ i j, i ≠ j → label i = label j →
    ∀ x, ψ (x ∘ Equiv.swap i j) = if label i ∈ bosons then ψ x else -ψ x

noncomputable def nuclei : List (ℝ × Space) :=
  [(5, !₂[0.004, 0, 2.831]), (5, !₂[-0.004, 0, -2.763])]

noncomputable def particles : Particles 22 :=
  moving 22
    (mass := ![1, 1, 1, 1, 1, 1, 1, 1, 1, 1, 1, 1, 1, 1, 1, 1, 1836.15267, 1836.15267, 1836.15267,
      1836.15267, 1836.15267, 1836.15267])
    (charge := ![-1, -1, -1, -1, -1, -1, -1, -1, -1, -1, -1, -1, -1, -1, -1, -1, 1, 1, 1, 1, 1, 1])
    (label := ![0, 0, 0, 0, 0, 0, 0, 0, 1, 1, 1, 1, 1, 1, 1, 1, 2, 2, 2, 3, 3, 3])
    (bosons := []) (fixed := nuclei)

noncomputable def quantity : ℝ :=
  particles.groundEnergy

def Claim (bound : ℝ) : Prop :=
  bound ≤ quantity
```

## Numerical facts

These assertions were checked in ball arithmetic. The proof assumes them, as the proposition `Facts` about exact real numbers, with their definitions in the namespace `Numerics`. A body of `...` stands for an array in the certificate.

```python
bits = 128
nb = 282
nc = 1780
nu = 44
npj = 84
nl = 68
nf = 8
g0 = 144
g1 = 140
g2 = 263
def rn(s: Nat) -> Nat: ...
def kx(b: Nat, i: Nat) -> Nat: ...
def ln(a: Nat) -> Nat: ...
def pj(j: Nat) -> Nat: ...
def cst(i: Nat) -> Real: ...
def ck(i: Nat) -> Real: ...
def rl(s: Nat, i: Nat) -> Real: ...
def rw0(s: Nat, i: Nat) -> Real: ...
def en(s: Nat) -> Real: ...
def ta(s: Nat) -> Real: ...
def du(i: Nat) -> Real: ...
def tb(b: Nat) -> Real: ...
def ba(b: Nat, k: Nat) -> Real: ...
def bb(b: Nat, k: Nat) -> Real: ...
def bx(b: Nat, k: Nat) -> Real: ...
def bc(b: Nat, k: Nat) -> Real: ...
def pl(a: Nat) -> Real: ...
def pw(a: Nat, i: Nat) -> Real: ...
def px(a: Nat, i: Nat, k: Nat) -> Real: ...
def cl(c: Nat) -> Real: ...
def cx(c: Nat, k: Nat) -> Real: ...
def cw0(c: Nat) -> Real: ...
def gx(k: Nat, n: Nat) -> Real: ...
def pm(i: Nat, j: Nat) -> Real: ...
def hi(a: Nat, b: Nat) -> Real: ...
def lc(a: Nat, b: Nat) -> Real: ...
def dc(a: Nat, b: Nat) -> Real: ...
def fc(a: Nat, b: Nat) -> Real: ...
def sg(a: Nat) -> Real: ...
def hl(a: Nat) -> Real: ...
def hx(a: Nat, k: Nat) -> Real: ...
def hc(i: Nat, a: Nat) -> Real: ...
te = cst(0)
de = cst(1)
ep = cst(2)
kap = 1+1/de
th = (1+de)*te
al = 0.99872-th-ep
def nuc(a: Nat, k: Nat) -> Real:
    return (0.004 if a==0 else -0.004) if k==0 else (0 if k==1 else (2.831 if a==0 else -2.763))
def q3(x: Real) -> Real:
    return x*sqrt(x)
def ov(a: Real, b: Real, d: Real) -> Real:
    return q3(pi/(a+b))*exp(-(a*b/(a+b))*d)
def kh(e: Real, a: Real, b: Real, d: Real) -> Real:
    m = a*b/(a+b)
    return (e+3*m-2*m**2*d)*ov(a,b,d)
def kn(e: Real, a: Real, b: Real, d: Real) -> Real:
    m = a*b/(a+b)
    return ((e+3*m-2*m**2*d)**2+6*m**2-8*m**3*d)*ov(a,b,d)
@table(35,40)
def ra(s: Nat, i: Nat) -> Real:
    return exp(rl(s,i))
def rr(s: Nat, t: Nat, u: Real) -> Real:
    return sum(rw0(s,i)*sum(rw0(t,j)*ov(ra(s,i),ra(t,j),u) for j in range(rn(t))) for i in range(rn(s)))
@table(23002)
def un(n: Nat) -> Real:
    return exp(0.003*real(n)-33)
def gm(w: Real, a: Real, n: Nat, e: Nat) -> Real:
    return (w if 0<=w else w*exp(-a*un(n))) if e==2 else ((w*exp(-a*un(n)) if 0<=w else 0) if e==3 else (w*exp(-a*un(n+e)) if 0<=w else w*(exp(-a*((un(n)+un(n+1))/2))*(1-a*(un(n+e)-(un(n)+un(n+1))/2)))))
@table(5,5,40,40)
def cwt(s: Nat, t: Nat, i: Nat, j: Nat) -> Real:
    return rw0(s,i)*rw0(t,j)*q3(pi/(ra(s,i)+ra(t,j)))
@table(5,5,40,40)
def cat(s: Nat, t: Nat, i: Nat, j: Nat) -> Real:
    return ra(s,i)*ra(t,j)/(ra(s,i)+ra(t,j))
def m2(c: Real, s: Nat, t: Nat, n: Nat, e: Nat) -> Real:
    return sum(gm(c*cwt(s,t,i,j),cat(s,t,i,j),n,e) for i in range(rn(s)) for j in range(rn(t)))
def m1(c: Real, s: Nat, n: Nat, e: Nat) -> Real:
    return sum(gm(c*rw0(s,i),ra(s,i),n,e) for i in range(rn(s)))
def mcap(n: Nat, e: Nat) -> Real:
    r = max(sqrt(un(n)),0.00002)
    return 25000 if e==2 else abs(r/2-0.00001)*(1/(un(n) if e==3 else un(n+e)))+1/(2*r)
def mneg(n: Nat, e: Nat) -> Real:
    r = sqrt(un(n))
    return -(1/r) if e==2 else (0 if e==3 else un(n+e)/(2*r**3)-3/(2*r))
def mg(s: Nat, n: Nat, e: Nat) -> Real:
    return (1/en(s) if e==2 else 1/((un(n) if e==3 else un(n+e))/2+en(s)))+sum(gm(-(rw0(s,i)*q3(pi/ra(s,i))),1/(4*ra(s,i)),n,e) for i in range(rn(s)))
def vf0(n: Nat, e: Nat) -> Real:
    return m2(1,0,0,n,e)+mneg(n,e)
assert all(vf0(n,e)<=ck(0) for n in range(23000) for e in range(2)) and vf0(0,2)<=ck(0) and vf0(23000,3)<=ck(0) #v0
def vf1(n: Nat, e: Nat) -> Real:
    return mcap(n,e)+m2(-1,0,1,n,e)+m1(-1,3,n,e)
assert all(vf1(n,e)<=ck(1) for n in range(23000) for e in range(2)) and vf1(0,2)<=ck(1) and vf1(23000,3)<=ck(1) #v1
def vf2(n: Nat, e: Nat) -> Real:
    return 5*mcap(n,e)+m2(-1,0,2,n,e)+m1(-1,7,n,e)
assert all(vf2(n,e)<=ck(2) for n in range(23000) for e in range(2)) and vf2(0,2)<=ck(2) and vf2(23000,3)<=ck(2) #v2
def vf3(n: Nat, e: Nat) -> Real:
    return m1(1,6,n,e)+m2(1,1,1,n,e)+mneg(n,e)
assert all(vf3(n,e)<=ck(3) for n in range(23000) for e in range(2)) and vf3(0,2)<=ck(3) and vf3(23000,3)<=ck(3) #v3
def vf4(n: Nat, e: Nat) -> Real:
    return m2(1,1,2,n,e)+m2(2*kap,3,4,n,e)+5*mneg(n,e)
assert all(vf4(n,e)<=ck(4) for n in range(23000) for e in range(2)) and vf4(0,2)<=ck(4) and vf4(23000,3)<=ck(4) #v4
assert all(mg(5,n,e)<=ta(5) for n in range(23000) for e in range(2)) and mg(5,0,2)<=ta(5) and mg(5,23000,3)<=ta(5) #g5
assert all((all(mg(8+k,n,e)<=ta(8+k) for n in range(23000) for e in range(2)) and mg(8+k,0,2)<=ta(8+k) and mg(8+k,23000,3)<=ta(8+k)) for k in range(27)) #gk
assert 0<de and 0<=ep and 0<al and 0<cst(3) and 0<cst(4) and 0<en(5) and en(5)<=0.03 and 0.000001<=te #cs
assert all(0<=rw0(3,i) for i in range(rn(3))) #w3
assert all(0<=rw0(6,i) for i in range(rn(6))) #w6
assert all((0<=rw0(8+k,i) and rl(8+k,i)==rl(8,i)) for k in range(27) for i in range(17)) #wk
vmax = 6*sum(rw0(3,i) for i in range(rn(3)))
nv = rn(3)
assert all((rn(8+k)==17 and 0<en(8+k) and en(8+k)<=600 and 0<=ta(8+k) and ta(8+k)*vmax<=0.0000003 and ta(8+k)*vmax*(36*rr(3,3,0)*rr(8+k,8+k,0))<=0.0001) for k in range(27)) #ek
def ze(b: Real, c: Real, u: Real, v: Real, t: Real) -> Real:
    return (b+u)*(c+t)+v*(b+u+(c+t))
def zb(b: Real, c: Real, u: Real, v: Real, t: Real) -> Real:
    return b*(u*(c+t)+v*(u+t))/ze(b,c,u,v,t)
def zc(b: Real, c: Real, u: Real, v: Real, t: Real) -> Real:
    return c*(t*(b+u)+v*(u+t))/ze(b,c,u,v,t)
def zw(a: Real, b: Real, c: Real, u: Real, v: Real, t: Real) -> Real:
    e = ze(b,c,u,v,t)
    p = zb(b,c,u,v,t)
    q = zc(b,c,u,v,t)
    return q3(pi**2/e)*q3(pi/(a+(p+q)))
def zx(a: Real, b: Real, c: Real, u: Real, v: Real, t: Real) -> Real:
    e = ze(b,c,u,v,t)
    p = zb(b,c,u,v,t)
    q = zc(b,c,u,v,t)
    return a*p/(a+(p+q))
def zy(a: Real, b: Real, c: Real, u: Real, v: Real, t: Real) -> Real:
    e = ze(b,c,u,v,t)
    p = zb(b,c,u,v,t)
    q = zc(b,c,u,v,t)
    return b*c*v/e+p*q/(a+(p+q))
def zz(a: Real, b: Real, c: Real, u: Real, v: Real, t: Real) -> Real:
    e = ze(b,c,u,v,t)
    p = zb(b,c,u,v,t)
    q = zc(b,c,u,v,t)
    return a*q/(a+(p+q))
def ph(x: Real, y: Real, z: Real, u: Real) -> Real:
    a = exp(-x*u)
    b = exp(-y*u)
    c = exp(-z*u)
    return 6+30*(a*b+b*c+a*c)+120*(a*b*c)
@table(17,17,17,nv,nv,nv)
def tw(i: Nat, j: Nat, k: Nat, p: Nat, q: Nat, r: Nat) -> Real:
    return zw(ra(3,p),ra(3,q),ra(3,r),ra(8,i),ra(8,j),ra(8,k))
@table(17,17,17,nv,nv,nv)
def tx(i: Nat, j: Nat, k: Nat, p: Nat, q: Nat, r: Nat) -> Real:
    return zx(ra(3,p),ra(3,q),ra(3,r),ra(8,i),ra(8,j),ra(8,k))
@table(17,17,17,nv,nv,nv)
def ty(i: Nat, j: Nat, k: Nat, p: Nat, q: Nat, r: Nat) -> Real:
    return zy(ra(3,p),ra(3,q),ra(3,r),ra(8,i),ra(8,j),ra(8,k))
@table(17,17,17,nv,nv,nv)
def tz(i: Nat, j: Nat, k: Nat, p: Nat, q: Nat, r: Nat) -> Real:
    return zz(ra(3,p),ra(3,q),ra(3,r),ra(8,i),ra(8,j),ra(8,k))
def oo(i: Nat, j: Nat, k: Nat, u: Real) -> Real:
    return sum(rw0(3,p)*sum(rw0(3,q)*sum(rw0(3,r)*(tw(i,j,k,p,q,r)*ph(tx(i,j,k,p,q,r),ty(i,j,k,p,q,r),tz(i,j,k,p,q,r),u)) for r in range(nv)) for q in range(nv)) for p in range(nv))
@table(17,17,17,50)
def oh(i: Nat, j: Nat, k: Nat, n: Nat) -> Real:
    return oo(i,j,k,du(n)) if i<=k else 0
def ot(i: Nat, j: Nat, k: Nat, n: Nat) -> Real:
    return oh(i,j,k,n) if i<=k else oh(k,j,i,n)
@table(27,50)
def xx(s: Nat, n: Nat) -> Real:
    return sum(rw0(8+s,i)*sum(rw0(8+s,j)*sum(rw0(8+s,k)*ot(i,j,k,n) for k in range(17)) for j in range(17)) for i in range(17))
@table(49,2)
def tn(n: Nat, e: Nat) -> Real:
    m = (du(n)+du(n+1))/2
    return sum(rw0(6,i)*(exp(-ra(6,i)*m)*(1-ra(6,i)*(du(n+e)-m))) for i in range(rn(6)))
assert du(0)<=0 and tb(0)<=0 and 15*sum(rw0(6,i) for i in range(rn(6)))<tb(361) #tb
assert all((0<=bb(b,k) and 0<=bc(b,k) and 0<=bx(b,k) and ba(b,k)+bb(b,k)*tb(b+1)<=bx(b,k)**3 and xx(k,49)+0.0001<=ba(b,k) and all(xx(k,n+e)+0.0001<=ba(b,k)+bb(b,k)*15*tn(n,e) for n in range(49) for e in range(2))) for b in range(361) for k in range(27)) #bn
@table(2501)
def tg(i: Nat) -> Real:
    return 0.05*(exp(0.005*real(i))-1)
def hh(t: Real) -> Real:
    return (te-0.000001)*t+te*0.03-0.0002
@table(361,2500)
def cc(b: Nat, i: Nat) -> Real:
    return sum(bc(b,k)/(tg(i+1)+en(8+k))**3 for k in range(27))
def vm(b: Nat, i: Nat) -> Real:
    return bx(b,kx(b,i))*(tg(i+1)+en(8+kx(b,i)))
def cub(c: Real, m: Real) -> Real:
    v = abs(min(m,1/sqrt(3*c)))
    return 2*c*v**3+max(0,1-3*c*v**2)*m
assert all((kx(b,i)<27 and cub(cc(b,i),vm(b,i))<=hh(tg(i))) for b in range(361) for i in range(2500)) #cu
assert all((bx(b,26)<=te-0.000001 and bx(b,26)*(tg(2500)+600)<=hh(tg(2500)) and 2*(1+de)*(1+cst(3))*sum(bc(b,k)*bx(b,k)**3 for k in range(27))<=cst(5)+tb(b)) for b in range(361)) #ct
@table(nc)
def ca(c: Nat) -> Real:
    return ra(7,c%rn(7)) if c<nu else exp(cl(c))
@table(nc,3)
def cy(c: Nat, k: Nat) -> Real:
    return nuc(c//rn(7),k) if c<nu else cx(c,k)
def uw(c: Nat) -> Real:
    return rw0(7,c%rn(7))
@table(nc)
def cw(c: Nat) -> Real:
    return abs(cw0(c))
assert nu==2*rn(7) and nu<=nc #nu
def u1(a: Real, c: Real, x: Real, y: Real) -> Real:
    return exp(a*(x-y)**2/4)*exp(-a*(x-c)**2) if a*(x-y)**2<1 else exp(-a*max(0,max(min(x,y)-c,c-max(x,y)))**2)
def l1(p: Real, q: Real) -> Real:
    m = min((p+q)/2,min(p,q)+1)
    return exp(m)*(1+p-m)
def gn(k: Nat) -> Nat:
    return g0 if k==0 else (g1 if k==1 else g2)
@table(3,264,nc)
def up(k: Nat, n: Nat, c: Nat) -> Real:
    return max(exp(-ca(c)*(gx(k,n)-cy(c,k))**2),max(u1(ca(c),cy(c,k),gx(k,n),gx(k,n+1)),u1(ca(c),cy(c,k),gx(k,n),gx(k,n-1))))
@table(3,264,nc)
def lw(k: Nat, n: Nat, c: Nat) -> Real:
    return 0 if n==0 or n==gn(k) else min(l1(-ca(c)*(gx(k,n)-cy(c,k))**2,-ca(c)*(gx(k,n+1)-cy(c,k))**2),l1(-ca(c)*(gx(k,n)-cy(c,k))**2,-ca(c)*(gx(k,n-1)-cy(c,k))**2))
assert all((gx(k,0)<=cy(c,k) and cy(c,k)<=gx(k,gn(k))) for k in range(3) for c in range(nc)) #in1
@table(nu)
def wp(c: Nat) -> Real:
    return max(uw(c)-cw(c),0)
@table(nc)
def wn(c: Nat) -> Real:
    return 0 if c<nu else cw(c)
@table(nc)
def we(c: Nat) -> Real:
    return cw(c)/ca(c)
def ta1(i: Nat, j: Nat) -> Real:
    @table(nc)
    def q(c: Nat) -> Real:
        return wn(c)*lw(0,i,c)*lw(1,j,c)
    @table(nc)
    def f(c: Nat) -> Nat:
        return 0 if q(c)<0.0000000001 else 1
    r = sum((2*abs(q(c)) if f(c)==0 else 0) for c in range(nc))
    return sum(max(0,sum(wp(c)*up(0,i,c)*up(1,j,c)*up(2,k,c) for c in range(nu))-(sum((0 if f(c)==0 else q(c)*lw(2,k,c)) for c in range(nc))-r)-ep*0.03) for k in range(g2+1))
def ta2(i: Nat, j: Nat) -> Real:
    @table(nc)
    def q(c: Nat) -> Real:
        return we(c)*up(0,i,c)*up(1,j,c)
    @table(nc)
    def f(c: Nat) -> Nat:
        return 0 if q(c)<0.0000000001 else 1
    r = sum((2*abs(q(c)) if f(c)==0 else 0) for c in range(nc))
    return sum(max(0,(sum((0 if f(c)==0 else q(c)*up(2,k,c)) for c in range(nc))+r)-ep) for k in range(g2+1))
assert all((abs(lw(2,k,c))<=2 and abs(up(2,k,c))<=2) for k in range(g2+1) for c in range(nc)) and all((ta1(i,j)<=0 and ta2(i,j)<=0) for i in range(g0+1) for j in range(g1+1)) #ten
@table(nb)
def pa(a: Nat) -> Real:
    return exp(pl(a))
@table(nb,nb)
def mS(a: Nat, b: Nat) -> Real:
    return sum(pw(a,i)*sum(pw(b,j)*ov(pa(a),pa(b),((px(a,i,0)-px(b,j,0))**2+(px(a,i,1)-px(b,j,1))**2+(px(a,i,2)-px(b,j,2))**2)) for j in range(ln(b))) for i in range(ln(a)))
@table(nb,nb)
def mH(a: Nat, b: Nat) -> Real:
    return sum(pw(a,i)*sum(pw(b,j)*kh(0.03,pa(a),pa(b),((px(a,i,0)-px(b,j,0))**2+(px(a,i,1)-px(b,j,1))**2+(px(a,i,2)-px(b,j,2))**2)) for j in range(ln(b))) for i in range(ln(a)))
@table(nb,nb)
def mN(a: Nat, b: Nat) -> Real:
    return sum(pw(a,i)*sum(pw(b,j)*kn(0.03,pa(a),pa(b),((px(a,i,0)-px(b,j,0))**2+(px(a,i,1)-px(b,j,1))**2+(px(a,i,2)-px(b,j,2))**2)) for j in range(ln(b))) for i in range(ln(a)))
def fn(a: Nat) -> Nat:
    return ln(a)*nu if a<nb else 1
@table(nb+nc,12*nu)
def fa(a: Nat, k: Nat) -> Real:
    return ca(k%nu)+pa(a) if a<nb else ca(a-nb)
@table(nb+nc,12*nu)
def fw(a: Nat, k: Nat) -> Real:
    c = k%nu
    i = k//nu
    return pw(a,i)*uw(c)*exp(-(ca(c)*pa(a)/(ca(c)+pa(a)))*((cy(c,0)-px(a,i,0))**2+(cy(c,1)-px(a,i,1))**2+(cy(c,2)-px(a,i,2))**2)) if a<nb else 1
@table(nb+nc,12*nu,3)
def fx(a: Nat, k: Nat, d: Nat) -> Real:
    return (ca(k%nu)*cy(k%nu,d)+pa(a)*px(a,k//nu,d))/(ca(k%nu)+pa(a)) if a<nb else cy(a-nb,d)
@table(nb+nc,nb)
def mC(a: Nat, b: Nat) -> Real:
    return sum(fw(a,i)*sum(pw(b,j)*ov(fa(a,i),pa(b),((fx(a,i,0)-px(b,j,0))**2+(fx(a,i,1)-px(b,j,1))**2+(fx(a,i,2)-px(b,j,2))**2)) for j in range(ln(b))) for i in range(fn(a)))
pi2 = pi**2
def k1(p: Real, s: Real, d: Real, t: Real) -> Real:
    e = p+t*s
    return q3(pi2/e)*exp(d*t/e)
def kg(a: Real, b: Real, d: Real) -> Real:
    p = a*b
    s = a+b
    z = -(p*d)
    return sum(rw0(5,t)*k1(p,s,z,ra(5,t)) for t in range(rn(5)))+ta(5)*ov(a,b,d)
def gam(a: Nat, b: Nat) -> Real:
    return sum(fw(a,i)*sum(fw(b,j)*kg(fa(a,i),fa(b,j),((fx(a,i,0)-fx(b,j,0))**2+(fx(a,i,1)-fx(b,j,1))**2+(fx(a,i,2)-fx(b,j,2))**2)) for j in range(fn(b))) for i in range(fn(a)))
def sel(j: Nat) -> Nat:
    return pj(j) if j<npj else nb+(j-npj)
assert all(pj(j)<nb for j in range(npj)) #pj
@table(npj+nc,npj+nc)
def gh(a: Nat, b: Nat) -> Real:
    return gam(sel(a),sel(b)) if b<=a else 0
def gs(a: Nat, b: Nat) -> Real:
    return gh(a,b) if b<=a else gh(b,a)
@table(nc)
def be(c: Nat) -> Real:
    return sqrt(cw(c)*q3(ca(c)/pi))
@table(nb+nc,npj+nc)
def gA(i: Nat, b: Nat) -> Real:
    return sum(pm(i,t)*gs(t,b) for t in range(npj)) if i<nb else be(i-nb)*gs(npj+(i-nb),b)
def gB(j: Nat, i: Nat) -> Real:
    return sum(pm(i,t)*gA(j,t) for t in range(npj)) if i<nb else be(i-nb)*gA(j,npj+(i-nb))
@table(nb+nc,nb)
def cf(i: Nat, b: Nat) -> Real:
    return sum(pm(i,t)*mC(sel(t),b) for t in range(npj)) if i<nb else be(i-nb)*mC(sel(npj+(i-nb)),b)
@table(nb+nc,nb)
def yy(i: Nat, b: Nat) -> Real:
    return sum(cf(i,a)*hi(a,b) for a in range(nb))
@table(nb+nc,nb)
def zt(j: Nat, a: Nat) -> Real:
    return sum(yy(j,b)*mH(a,b) for b in range(nb))-2*cf(j,a)
@table(nb,nb)
def qA(i: Nat, b: Nat) -> Real:
    return (mC(i,b)-ep*mH(i,b))-sum(pm(i,t)*(mC(pj(t),b)-ep*mH(pj(t),b)) for t in range(npj))
def qB(j: Nat, i: Nat) -> Real:
    return qA(j,i)-sum(pm(i,t)*qA(j,pj(t)) for t in range(npj))
def qC(j: Nat, i: Nat) -> Real:
    return cf(j,i)-sum(pm(i,t)*cf(j,pj(t)) for t in range(npj))
@table(nl,nb)
def hd(i: Nat, j: Nat) -> Real:
    return sum(dc(i,b)*mH(b,j) for b in range(nb))
@table(nf,nb)
def hf(i: Nat, j: Nat) -> Real:
    return sum(fc(i,b)*mH(b,j) for b in range(nb))
@table(nl,nb)
def nd(i: Nat, j: Nat) -> Real:
    return sum(dc(i,b)*mN(b,j) for b in range(nb))
@table(nl,nl)
def dD(i: Nat, j: Nat) -> Real:
    return sum(dc(i,b)*nd(j,b) for b in range(nb))
@table(nl,nl)
def lD(i: Nat, j: Nat) -> Real:
    return sum(lc(i,b)*hd(j,b) for b in range(nb))
@table(nl,nb)
def sl(i: Nat, j: Nat) -> Real:
    return sum(lc(i,b)*mS(b,j) for b in range(nb))
@table(nl,nl)
def lL(i: Nat, j: Nat) -> Real:
    return sum(lc(i,b)*sl(j,b) for b in range(nb))
@table(nb,nb)
def sc(i: Nat, b: Nat) -> Real:
    return (1 if i==b else 0)-sum(hd(a,i)*lc(a,b) for a in range(nl))
@table(nb,nb)
def sA(i: Nat, j: Nat) -> Real:
    return sum(sc(i,b)*mH(b,j) for b in range(nb))
@table(nb,nb)
def sB(i: Nat, j: Nat) -> Real:
    return sum(sc(i,b)*sA(j,b) for b in range(nb))
def q0(i: Nat, j: Nat) -> Real:
    return 0.99872*mH(i,j)-mC(i,j)+qB(i,j)-th*sB(j,i)+sum(hf(k,i)*hf(k,j) for k in range(nf))
def dm(i: Nat, j: Nat) -> Real:
    return gB(i,j)+sum(yy(i,a)*zt(j,a) for a in range(nb))
def e0(i: Nat, j: Nat) -> Real:
    return (q0(i,j) if j<nb else 0) if i<nb else (-2*qC(i,j) if j<nb else (1 if i==j else 0))
@table(nb+nc,nb+nc)
def ent(i: Nat, j: Nat) -> Real:
    return e0(i,j)-dm(i,j)/al
assert psd(nb+nc,lambda i,j: ent(i,j)) #p1
assert psd(nl,lambda i,j: (1 if i==j else 0)-dD(j,i)) #p2
def sw(a: Nat) -> Real:
    return 1/sqrt(sg(a)*(2-sg(a)))
assert all(0<sg(a)*(2-sg(a)) for a in range(nl)) #sg
assert psd(nl,lambda i,j: (cst(3) if i==j else 0)-sw(i)*sw(j)*(lL(j,i)-sg(j)*lD(i,j)-sg(i)*lD(j,i)+sg(i)*sg(j)*dD(j,i))) #p3
trf = sum(fc(k,a)*sum(fc(k,b)*mN(a,b) for b in range(nb)) for k in range(nf) for a in range(nb))
@table(nb,nb)
def rd(a: Nat, b: Nat) -> Real:
    return sum(lc(k,a)*lc(k,b) for k in range(nl))
@table(nb,nb,12,12)
def pW(a: Nat, b: Nat, i: Nat, j: Nat) -> Real:
    return 0 if rd(a,b)==0 else exp(-(pa(a)*pa(b)/(pa(a)+pa(b)))*((px(a,i,0)-px(b,j,0))**2+(px(a,i,1)-px(b,j,1))**2+(px(a,i,2)-px(b,j,2))**2))
@table(nb,nb,12,12,3)
def pX(a: Nat, b: Nat, i: Nat, j: Nat, k: Nat) -> Real:
    return (pa(a)*px(a,i,k)+pa(b)*px(b,j,k))/(pa(a)+pa(b))
def rg(e: Real, x: Real, y: Real, z: Real) -> Real:
    return sum((0 if rd(a,b)==0 else rd(a,b)*sum(pw(a,i)*sum(pw(b,j)*(pW(a,b,i,j)*ov(e,pa(a)+pa(b),(x-pX(a,b,i,j,0))**2+(y-pX(a,b,i,j,1))**2+(z-pX(a,b,i,j,2))**2)) for j in range(ln(b))) for i in range(ln(a)))) for a in range(nb) for b in range(nb))
def rgf(e: Real, x: Real, y: Real, z: Real) -> Real:
    return sum((2 if b<a else 1)*(0 if rd(a,b)==0 else rd(a,b)*sum(pw(a,i)*sum(pw(b,j)*(pW(a,b,i,j)*ov(e,pa(a)+pa(b),(x-pX(a,b,i,j,0))**2+(y-pX(a,b,i,j,1))**2+(z-pX(a,b,i,j,2))**2)) for j in range(ln(b))) for i in range(ln(a)))) for a in range(nb) for b in range(a+1))
rho2 = sum((2 if b<a else 1)*(0 if rd(a,b)==0 else rd(a,b)*sum(pw(a,i)*sum(pw(b,j)*(pW(a,b,i,j)*rgf(pa(a)+pa(b),pX(a,b,i,j,0),pX(a,b,i,j,1),pX(a,b,i,j,2))) for j in range(ln(b))) for i in range(ln(a)))) for a in range(nb) for b in range(a+1))
def nn(s: Nat) -> Real:
    return sum(rr(s,s,((nuc(a,0)-nuc(b,0))**2+(nuc(a,1)-nuc(b,1))**2+(nuc(a,2)-nuc(b,2))**2)) for a in range(2) for b in range(2))
err = rho2-2*sum(rw0(4,i)*rgf(ra(4,i),nuc(a,0),nuc(a,1),nuc(a,2)) for a in range(2) for i in range(rn(4)))+nn(4)
rer = (cst(4)*(36*rr(3,3,0))+err/cst(4))/2
rep = 25/sqrt(((nuc(0,0)-nuc(1,0))**2+(nuc(0,1)-nuc(1,1))**2+(nuc(0,2)-nuc(1,2))**2))
ons = rep-8*rr(0,0,0)-3*rr(1,1,0)-nn(2)/2-120*ck(0)-96*ck(1)-32*ck(2)-15*ck(3)-12*ck(4)
low = ons-16*(0.03+kap*0.0000001)-2*trf-cst(5)-2*kap*rer
def lab(i: Nat) -> Nat:
    return 0 if i<8 else (1 if i<16 else (2 if i<19 else 3))
def ch(g: Nat) -> Real:
    return -1 if g<2 else 1
def ms(g: Nat) -> Real:
    return 1 if g<2 else 1836.15267
@table(110)
def ha(a: Nat) -> Real:
    return exp(hl(a))
@table(110,110)
def hS(a: Nat, b: Nat) -> Real:
    return ov(ha(a),ha(b),((hx(a,0)-hx(b,0))**2+(hx(a,1)-hx(b,1))**2+(hx(a,2)-hx(b,2))**2))
@table(110,110)
def hT(a: Nat, b: Nat) -> Real:
    return kh(0,ha(a),ha(b),((hx(a,0)-hx(b,0))**2+(hx(a,1)-hx(b,1))**2+(hx(a,2)-hx(b,2))**2))
@table(110,110)
def hW(a: Nat, b: Nat) -> Real:
    return exp(-(ha(a)*ha(b)/(ha(a)+ha(b)))*((hx(a,0)-hx(b,0))**2+(hx(a,1)-hx(b,1))**2+(hx(a,2)-hx(b,2))**2))
@table(110,110,3)
def hX(a: Nat, b: Nat, k: Nat) -> Real:
    return (ha(a)*hx(a,k)+ha(b)*hx(b,k))/(ha(a)+ha(b))
@table(23,22,110)
def gv(k: Nat, i: Nat, c: Nat) -> Real:
    return hc(i,c) if k==0 else (gv(k-1,i,c)-sum(gv(k-1,i,a)*sum(gv(k-1,k-1,b)*hS(a,b) for b in range(110)) for a in range(110))/sum(gv(k-1,k-1,a)*sum(gv(k-1,k-1,b)*hS(a,b) for b in range(110)) for a in range(110))*gv(k-1,k-1,c) if k-1<i and lab(i)==lab(k-1) else gv(k-1,i,c))
@table(22)
def gnm(i: Nat) -> Real:
    return sum(gv(22,i,a)*sum(gv(22,i,b)*hS(a,b) for b in range(110)) for a in range(110))
assert all(0<gnm(i) for i in range(22)) #nm
@table(22,110)
def oc(i: Nat, a: Nat) -> Real:
    return 1/sqrt(gnm(i))*gv(22,i,a)
def kp(a: Real, d: Real) -> Real:
    return 2*pi/a*boys(0,a*d)
def ke(a: Real, b: Real, d: Real) -> Real:
    return q3(pi/(a+b))*kp(a*b/(a+b),d)
@table(110,110)
def hV(a: Nat, b: Nat) -> Real:
    return sum(hW(a,b)*kp(ha(a)+ha(b),((hX(a,b,0)-nuc(n,0))**2+(hX(a,b,1)-nuc(n,1))**2+(hX(a,b,2)-nuc(n,2))**2)) for n in range(2))
@table(110,110)
def dq(a: Nat, b: Nat) -> Real:
    return sum(ch(lab(i))*(oc(i,a)*oc(i,b)) for i in range(22))
@table(4,110,110)
def dg(g: Nat, a: Nat, b: Nat) -> Real:
    return sum((1 if lab(i)==g else 0)*(oc(i,a)*oc(i,b)) for i in range(22))
def eri(a: Nat, b: Nat, c: Nat, d: Nat) -> Real:
    return hW(a,b)*hW(c,d)*ke(ha(a)+ha(b),ha(c)+ha(d),((hX(a,b,0)-hX(c,d,0))**2+(hX(a,b,1)-hX(c,d,1))**2+(hX(a,b,2)-hX(c,d,2))**2))
def wt4(a: Nat, b: Nat, c: Nat, d: Nat) -> Real:
    return dq(a,b)*dq(c,d)-sum(dg(g,a,c)*dg(g,b,d) for g in range(4))
def wt5(a: Nat, b: Nat, c: Nat, d: Nat) -> Real:
    return wt4(a,b,c,d)+(wt4(a,b,d,c) if d<c else 0)
def wt6(a: Nat, b: Nat, c: Nat, d: Nat) -> Real:
    return wt5(a,b,c,d)+(wt5(b,a,c,d) if b<a else 0)
two = sum(eri(a,b,c,d)*(wt6(a,b,c,d)+(wt6(c,d,a,b) if c<a else 0)) for a in range(110) for c in range(a+1) for b in range(a+1) for d in range(c+1))
upp = sum(sum(oc(i,a)*sum(oc(i,b)*hT(a,b) for b in range(110)) for a in range(110))/ms(lab(i))+ch(lab(i))*5*sum(oc(i,a)*sum(oc(i,b)*hV(a,b) for b in range(110)) for a in range(110)) for i in range(22))+two/2+rep
sh_low = show(low)
sh_upp = show(upp)
sh_err = show(err)
sh_trf = show(trf)
sh_ons = show(ons)
sh_rer = show(rer)
assert -75.8106<=low and upp<-52.5308 #fin
```

The certificate's arrays, by value or by size: rn: 35; kx: 361 × 2500; ln: 282; pj: 84; cst = [0.575, 0.18269375842362767, 0.1789, 0.006336401532032854, 2.757898861365991e-05, 0.8932018080816034]; ck = [0.00026904932927080376, 0.00017599576607189692, 0.001115896056909876, 0.00040308279427664877, 0.009257000960583522]; rl: 35 × 40; rw0: 35 × 40; en: 35; ta: 35; du: 50; tb: 362; ba: 361 × 27; bb: 361 × 27; bx: 361 × 27; bc: 361 × 27; pl: 282; pw: 282 × 12; px: 282 × 12 × 3; cl: 1780; cx: 1780 × 3; cw0: 1780; gx: 3 × 265; pm: 282 × 84; hi: 282 × 282; lc: 68 × 282; dc: 68 × 282; fc: 8 × 282; sg: 68; hl: 110; hx: 110 × 3; hc: 22 × 110.

The calls to `show` printed:

```text
[-75.81052964288016305833855 +/- 3.93e-18]
[-52.53083876846872025170154 +/- 1.27e-21]
[6.343479268050750355838750e-8 +/- 1.68e-23]
[14.55315292094456036055210 +/- 3.88e-24]
[-45.30123142178309482087908 +/- 1.66e-24]
[0.002300113218613918994803173 +/- 3.04e-19]
```

## Proof

Comments that start with `-->` or `/->` are Lean's own output: what is new in the first goal and its hypotheses before the next tactic, apart from very long entries. In them, … is a subterm that hasn't changed since that goal or hypothesis was last shown.

```lean
set_option maxHeartbeats 1000000
noncomputable section
open MeasureTheory Real Filter Topology
open Finset hiding inf sup
namespace Z
abbrev S := SchwartzMap Space ℝ
abbrev BF := S →ₗ[ℝ] S →ₗ[ℝ] ℝ
def It : S →ₗ[ℝ] ℝ := (SchwartzMap.integralCLM ℝ volume).toLinearMap
lemma It_ap (f:S) : It f = ∫ x, f x := rfl
def ml : S →ₗ[ℝ] S →ₗ[ℝ] S := LinearMap.mk₂ ℝ (fun f g => SchwartzMap.pairing (ContinuousLinearMap.mul ℝ ℝ) f g) (by simp) (by simp) (by simp) (by simp)
@[simp] lemma ml_ap (f g:S) (x) : ml f g x = f x * g x := rfl
def ip : BF := ml.compr₂ It
lemma ip_ap (f g:S) : ip f g = ∫ x, f x*g x := rfl
lemma ip_c (f g:S) : ip f g = ip g f := by simp [ip_ap,mul_comm]
lemma ip_nn (f:S) : 0 ≤ ip f f := integral_nonneg fun x => mul_self_nonneg (f x)
lemma ip_def (f:S) (h:ip f f=0) : f=0 := by
  have := (integral_eq_zero_iff_of_nonneg (f:=ml f f) (fun x => mul_self_nonneg (f x)) (ml f f).integrable).1 h
  --> this : ⇑((ml f) f) =ᵐ[volume] 0
  have := ((ml f f).continuous.ae_eq_iff_eq volume continuous_zero).1 this
  --> this : ⇑((ml f) f) = 0
  ext x; /-> x : Space  ⊢ f x = 0 x -/ simpa using congrFun this x
def wf (V:S) : BF := ml.compr₂ (ip V)
lemma wf_e (V f g:S) : wf V f g = ip V (ml f g) := rfl
lemma wf_m (V f g:S) : wf V f g = ip (ml V f) g := by simp [wf_e,ip_ap,mul_assoc]
lemma wf_c (V f g:S) : wf V f g = wf V g f := by simp [wf_e,ip_ap,mul_comm]
lemma It_le {f g:S} (h:∀ x,f x ≤ g x) : It f ≤ It g := integral_mono f.integrable g.integrable h
lemma It_ml (f g:S) : It (ml f g)=ip f g := rfl
lemma wf_nn {V:S} (h:∀ x,0≤V x) (f) : 0≤wf V f f := integral_nonneg fun x => mul_nonneg (h x) (mul_self_nonneg (f x))
lemma wf_le {V:S} {c} (h:∀ x,V x≤c) (f) : wf V f f≤c*ip f f := by
  simpa [It_ml,wf_e] using It_le (f:=ml V (ml f f)) (g:=c•ml f f) fun x => mul_le_mul_of_nonneg_right (h x) (mul_self_nonneg (f x))
@[simp] lemma sum_ap {ι} (s:Finset ι) (f:ι→S) (x) : (∑ i∈s,f i) x=∑ i∈s,f i x := by
  classical
  induction s using Finset.induction <;> simp [*]
abbrev ek (k:Fin 3) : Space := EuclideanSpace.single k 1
def dd (k:Fin 3) : S →ₗ[ℝ] S := (LineDeriv.lineDerivOpCLM ℝ S (ek k)).toLinearMap
lemma dd_ap (k f x) : dd k f x = fderiv ℝ f x (ek k) := rfl
lemma ibp (k f g) : ip f (dd k g) = -ip (dd k f) g := SchwartzMap.integral_mul_lineDerivOp_right_eq_neg_left f g (ek k)
lemma dd_line (k) (f:S) (x) (t:ℝ) : HasDerivAt (fun t:ℝ=>f (x+t•ek k)) (dd k f (x+t•ek k)) t :=
  f.differentiableAt.hasFDerivAt.comp_hasDerivAt t (by simpa using ((hasDerivAt_id t).smul_const (ek k)).const_add x)
lemma dd_of {k} {f:S} {x c} (h:HasDerivAt (fun t:ℝ=>f (x+t•ek k)) c 0) : dd k f x=c := by
  simpa using (dd_line k f x 0).unique h
def TT : BF := (1/2:ℝ)•∑ k, ip.compl₁₂ (dd k) (dd k)
lemma TT_ap (f g) : TT f g=1/2*∑ k,ip (dd k f) (dd k g) := by simp [TT]
lemma TT_c (f g) : TT f g=TT g f := by simp [TT_ap,ip_c]
lemma TT_nn (f) : 0≤TT f f := by rw [TT_ap]; exact mul_nonneg (by norm_num) (sum_nonneg fun _ _=>ip_nn _)
def HH (e:ℝ) : BF := TT+e•ip
lemma HH_ap (e f g) : HH e f g=TT f g+e*ip f g := rfl
lemma HH_c (e f g) : HH e f g=HH e g f := by rw [HH_ap,HH_ap,TT_c,ip_c]
def Hop (e:ℝ) : S →ₗ[ℝ] S := (-1/2:ℝ)•∑ k,dd k ∘ₗ dd k+e•LinearMap.id
lemma Hop_e (e f) : Hop e f=(-1/2:ℝ)•∑ k,dd k (dd k f)+e•f := by simp [Hop]
lemma ip_Hop (e f g) : ip (Hop e f) g=HH e f g := by
  rw [ip_c,HH_c]; simp [Hop_e,HH_ap,TT_ap,ibp _ g]; /-> ⊢ -(-1 / 2 * ∑ x, (ip ((dd x) g)) ((dd x) f)) = 2⁻¹ * ∑ x, (ip ((dd x) g)) ((dd x) f) -/ ring
def ds (x y:Space) : ℝ := (x 0-y 0)^2+(x 1-y 1)^2+(x 2-y 2)^2
lemma ds_n (x y) : ds x y=‖x-y‖^2 := by simp [ds,EuclideanSpace.norm_sq_eq,Fin.sum_univ_three]
lemma ds_c (x y) : ds x y=ds y x := by unfold ds; ring
lemma ds_nn (x y) : 0≤ds x y := by unfold ds; positivity
@[simp] lemma ds_s (x) : ds x x=0 := by simp [ds]
lemma gex0 (a:ℝ) (ha:0<a) : ∃ f:S,∀ x,f x=exp (-a*‖x‖^2) := …  -- left out, as it's much like another proof
lemma gex (a:ℝ) (A:Space) : ∃ f:S,0<a→∀ x,f x=exp (-a*ds x A) := by
  by_cases h:0<a
  --> h : 0 < a
  · obtain ⟨f,hf⟩ := gex0 a h
    --> f : S;  hf : ∀ (x : Space), f x = rexp (-a * ‖x‖ ^ 2)
    exact ⟨f.compSubConstCLM ℝ A,fun _ x=>by simp [hf,ds_n]⟩
  --> h : ¬0 < a
  · exact ⟨0,by simp [h]⟩
def ga (a:ℝ) (A:Space) : S := (gex a A).choose
lemma ga_ap {a} (h:0<a) (A x) : ga a A x=exp (-a*ds x A) := (gex a A).choose_spec h x
def p3 (x:ℝ) := x*√x
lemma p3_r {x:ℝ} (h:0<x) : x^(3/2:ℝ)=p3 x := by
  rw [show (3/2:ℝ)=1+1/2 by norm_num,rpow_add h,p3,sqrt_eq_rpow,rpow_one]
lemma p3_m {x:ℝ} (h:0≤x) (y) : p3 x*p3 y=p3 (x*y) := by simp only [p3,sqrt_mul h]; ring
lemma It_ga {a} (h:0<a) (A) : It (ga a A)=p3 (π/a) := by
  simp only [It_ap,ga_ap h,ds_n]
  --> ⊢ ∫ (x : Space), rexp (-a * ‖x - A‖ ^ 2) = p3 (π / a)
  rw [integral_sub_right_eq_self (fun x:Space=>exp (-a*‖x‖^2)),GaussianFourier.integral_rexp_neg_mul_sq_norm h,←p3_r (by positivity)]; /-> ⊢ (π / a) ^ (↑(Module.finrank ℝ Space) / 2) = (π / a) ^ (3 / 2) -/ simp
def mid (a b:ℝ) (A B:Space) : Space := WithLp.toLp 2 fun k=>(a*A k+b*B k)/(a+b)
lemma stew {a b:ℝ} (ha:0<a) (hb:0<b) (A B x) : ds x (mid a b A B)=(a*ds x A+b*ds x B)/(a+b)-a*b/(a+b)^2*ds A B := by
  simp only [ds,mid]; field_simp; ring
lemma ml_ga {a b} (ha:0<a) (hb:0<b) (A B) : ml (ga a A) (ga b B)=exp (-(a*b/(a+b))*ds A B)•ga (a+b) (mid a b A B) := by
  ext x; simp [ga_ap,ha,hb,add_pos,←exp_add,stew]; field_simp; /-> x : Space  ⊢ (-(a * ds x A) + -(b * ds x B)) * (a + b) ^ 2 = -(a * b * (a + b) * ds A B) + (-b + -a) * ((a + b) * (a * ds x A + b * ds x B) - a * b * ds A B) -/ ring
def ovl (a b d:ℝ) := p3 (π/(a+b))*exp (-(a*b/(a+b))*d)
lemma ip_ga {a b} (ha:0<a) (hb:0<b) (A B) : ip (ga a A) (ga b B)=ovl a b (ds A B) := by
  rw [←It_ml,ml_ga ha hb,map_smul,It_ga (add_pos ha hb)]; /-> ⊢ rexp (-(a * b / (a + b)) * ds A B) • p3 (π / (a + b)) = ovl a b (ds A B) -/ exact mul_comm _ _
def cpx (f:S) : SchwartzMap Space ℂ := f.postcompCLM Complex.ofRealCLM
@[simp] lemma cpx_ap (f x) : cpx f x=(f x:ℂ) := rfl
def cv0 (f g:S) : S := (SchwartzMap.convolution (ContinuousLinearMap.mul ℂ ℂ) (cpx f) (cpx g)).postcompCLM Complex.reCLM
lemma cvc (f g:S) (x) : SchwartzMap.convolution (ContinuousLinearMap.mul ℂ ℂ) (cpx f) (cpx g) x=((∫ y,f y*g (x-y):ℝ):ℂ) := by
  rw [SchwartzMap.convolution_apply,convolution_def,←integral_complex_ofReal]; /-> ⊢ ∫ (t : Space), ((ContinuousLinearMap.mul ℂ ℂ) ((cpx f) t)) ((cpx g) (x - t)) = ∫ (x_1 : Space), ↑(f x_1 * g (x - x_1)) -/ simp
lemma cv0_ap (f g x) : cv0 f g x=∫ y,f y*g (x-y) := congrArg Complex.re (cvc f g x)
lemma sbd (f:S) : ∃ C,∀ x,‖f x‖≤C := ⟨_,f.norm_le_seminorm ℝ⟩
lemma cvi (f g:S) (x) : Integrable fun y=>f y*g (x-y) :=
  f.integrable.mul_bdd (by fun_prop) (ae_of_all _ fun y=>g.norm_le_seminorm ℝ _)
def cv : S →ₗ[ℝ] S →ₗ[ℝ] S := LinearMap.mk₂ ℝ cv0
  (by intros; ext; simp [cv0_ap,add_mul,integral_add,cvi]) (by intros; ext; /-> c✝ : ℝ;  m✝ n✝ : S;  x✝ : Space  ⊢ (cv0 (c✝ • m✝) n✝) x✝ = (c✝ • cv0 m✝ n✝) x✝ -/ simp [cv0_ap,mul_assoc,integral_const_mul])
  (by intros; ext; simp [cv0_ap,mul_add,integral_add,cvi]) (by intro c _ _; ext; /-> c : ℝ;  m✝ n✝ : S;  x✝ : Space  ⊢ (cv0 m✝ (c • n✝)) x✝ = (c • cv0 m✝ n✝) x✝ -/ simp [cv0_ap,mul_left_comm _ c,integral_const_mul])
lemma cv_ap (f g x) : cv f g x=∫ y,f y*g (x-y) := cv0_ap f g x
lemma cv_g {a} (h:0<a) (f x) : cv f (ga a 0) x=ip f (ga a x) := by
  simp [cv_ap,ip_ap,ga_ap h,ds_n,norm_sub_rev]
lemma cv_ga {a b} (ha:0<a) (hb:0<b) (A) : cv (ga a A) (ga b 0)=p3 (π/(a+b))•ga (a*b/(a+b)) A := by
  ext x; /-> x : Space  ⊢ ((cv (ga a A)) (ga b 0)) x = (p3 (π / (a + b)) • ga (a * b / (a + b)) A) x -/ simp [cv_g,ip_ga,ha,hb,ovl,ga_ap (show 0<a*b/(a+b) by positivity),ds_c]
lemma cv_c (f g) : cv f g=cv g f := by
  ext x; rw [cv_ap,cv_ap,←integral_sub_left_eq_self _ volume x]; /-> x : Space  ⊢ ∫ (x_1 : Space), f (x - x_1) * g (x - (x - x_1)) = ∫ (y : Space), g y * f (x - y) -/ simp [mul_comm]
lemma dd_cv (k f g) : dd k (cv g f)=cv (dd k g) f := by
  rw [cv_c,cv_c _ f]; ext x; apply dd_of; simp only [cv_ap]
  --> x : Space
  --> ⊢ HasDerivAt (fun t => ∫ (y : Space), f y * g (x + t • ek k - y)) (∫ (y : Space), f y * ((dd k) g) (x - y)) 0
  obtain ⟨C,h⟩ := sbd (dd k g)
  --> C : ℝ;  h : ∀ (x : Space), ‖((dd k) g) x‖ ≤ C
  have := (hasDerivAt_integral_of_dominated_loc_of_deriv_le (μ:=volume) (x₀:=(0:ℝ)) (F:=fun t y=>f y*g (x-y+t•ek k)) (F':=fun t y=>f y*dd k g (x-y+t•ek k)) univ_mem (.of_forall fun _=>by fun_prop) (by simpa using cvi f g x) (by fun_prop) (ae_of_all _ fun y t _=>by rw [norm_mul]; exact mul_le_mul_of_nonneg_left (h _) (norm_nonneg _)) (f.integrable.norm.mul_const C) (ae_of_all _ fun y t _=>(dd_line k g _ t).const_mul _)).2
  --> this : HasDerivAt (fun n => ∫ (a : Space), f a * g (x - a + n • ek k)) (∫ (a : Space), f a * ((dd k) g) (x - a + 0 • ek k)) 0
  simpa [sub_add_eq_add_sub] using this
lemma ds_line (x A k) : HasDerivAt (fun t:ℝ=>ds (x+t•ek k) A) (2*(x k-A k)) 0 := by
  have : (fun t:ℝ=>ds (x+t•ek k) A)=fun t=>ds x A+(t*(2*(x k-A k))+t^2) := by
    ext t; fin_cases k <;> simp [ds] <;> ring
  rw [this]; exact ((((hasDerivAt_id' (0:ℝ)).mul_const _).add (hasDerivAt_pow 2 0)).const_add _).congr_deriv (by simp)
lemma co_line (x:Space) (k) : HasDerivAt (fun t:ℝ=>(x+t•ek k) k) 1 0 := by simpa using (hasDerivAt_id' (0:ℝ)).const_add (x k)
lemma pg_line (a p q:ℝ) (x A k) : HasDerivAt (fun t:ℝ=>(p+q*ds (x+t•ek k) A)*exp (-a*ds (x+t•ek k) A)) (2*(x k-A k)*((q-a*p+ -a*q*ds x A)*exp (-a*ds x A))) 0 :=
  ((((ds_line x A k).const_mul q).const_add p).mul ((ds_line x A k).const_mul (-a)).exp).congr_deriv (by simp; /-> ⊢ q * (2 * (x.ofLp k - A.ofLp k)) * rexp (-(a * ds x A)) + -((p + q * ds x A) * (rexp (-(a * ds x A)) * (a * (2 * (x.ofLp k - A.ofLp k))))) = 2 * (x.ofLp k - A.ofLp k) * ((q - a * p + -(a * q * ds x A)) * rexp (-(a * ds x A))) -/ ring)
lemma Hop_pg (e a p q:ℝ) (A) (f:S) (h:∀ x,f x=(p+q*ds x A)*exp (-a*ds x A)) (x) :
    Hop e f x=((e+3*a-2*a^2*ds x A)*(p+q*ds x A)-3*q+4*a*q*ds x A)*exp (-a*ds x A) := by
  have h1 (k x) := dd_of (f:=f) ((pg_line a p q x A k).congr_of_eventuallyEq (.of_forall fun _=>h _))
  --> h1 : ∀ (k : Fin 3) (x : Space), ((dd k) f) x = 2 * (x.ofLp k - A.ofLp k) * ((q - a * p + -a * q * ds x A) * rexp (-a * ds x A))
  have h2 (k) := dd_of (f:=dd k f) (((((co_line x k).sub_const (A k)).const_mul 2).mul (pg_line a (q-a*p) (-a*q) x A k)).congr_of_eventuallyEq (.of_forall fun t=>h1 k (x+t•ek k)))
  --> h2 : ∀ (k : Fin 3), ((dd k) ((dd k) f)) x = 2 * 1 * ((q - a * p + -a * q * ds (x + 0 • ek k) A) * rexp (-a * ds (x + 0 • ek k) A)) + 2 * ((x + 0 • ek k).ofLp k - A.ofLp k) * (2 * (x.ofLp k - A.ofLp k) * ((-a * q - a * (q - a * p) + -a * (-a * q) * ds x A) * rexp (-a * ds x A)))
  simp [Hop_e,h2,h,Fin.sum_univ_three]; generalize exp _=E; unfold ds; /-> E : ℝ  ⊢ (long) -/ ring
lemma cv_Hop (e f g) : cv (Hop e f) g=Hop e (cv f g) := by simp [Hop_e,dd_cv]
lemma Hop_ga {a} (h:0<a) (e A x) : Hop e (ga a A) x=(e+3*a+ -2*a^2*ds x A)*exp (-a*ds x A) := by
  rw [Hop_pg e a 1 0 A _ (by simp [ga_ap h])]; /-> ⊢ ((e + 3 * a - 2 * a ^ 2 * ds x A) * (1 + 0 * ds x A) - 3 * 0 + 4 * a * 0 * ds x A) * rexp (-a * ds x A) = … -/ ring
lemma HH_ga {a b} (ha:0<a) (hb:0<b) (e A B) : HH e (ga a A) (ga b B)=(let m:=a*b/(a+b); (e+3*m-2*m^2*ds A B)*ovl a b (ds A B)) := by
  rw [←ip_Hop,←cv_g hb,cv_Hop,cv_ga ha hb,map_smul,SchwartzMap.smul_apply,Hop_ga (by positivity),ds_c]; simp only [ovl,smul_eq_mul]; /-> ⊢ p3 (π / (a + b)) * ((e + 3 * (a * b / (a + b)) + -2 * (a * b / (a + b)) ^ 2 * ds A B) * rexp (-(a * b / (a + b)) * ds A B)) = (e + 3 * (a * b / (a + b)) - 2 * (a * b / (a + b)) ^ 2 * ds A B) * (p3 (π / (a + b)) * rexp (-(a * b / (a + b)) * ds A B)) -/ ring
lemma NN_ga {a b} (ha:0<a) (hb:0<b) (e A B) : ip (Hop e (ga a A)) (Hop e (ga b B))=(let m:=a*b/(a+b); ((e+3*m-2*m^2*ds A B)^2+6*m^2-8*m^3*ds A B)*ovl a b (ds A B)) := by
  rw [ip_c,ip_Hop,HH_c,←ip_Hop,←cv_g hb,cv_Hop,cv_Hop,cv_ga ha hb,map_smul,map_smul,SchwartzMap.smul_apply,Hop_pg _ _ _ _ _ _ (Hop_ga (by positivity) e A),ds_c]; simp only [ovl,smul_eq_mul]; ring
def GG (K:S) : BF := ip ∘ₗ cv.flip K
lemma GG_ap (K f g) : GG K f g=ip (cv f K) g := rfl
lemma GG_ga {a b t} (ha:0<a) (hb:0<b) (ht:0<t) (A B) : ip (cv (ga a A) (ga t 0)) (ga b B)=(let e:=a*b+t*(a+b); p3 (π^2/e)*exp (-(a*b*ds A B)*t/e)) := by
  rw [cv_ga ha ht,map_smul,LinearMap.smul_apply,ip_ga (by positivity) hb,ovl,smul_eq_mul,←mul_assoc,p3_m (by positivity)]
  --> ⊢ p3 (π / (a + t) * (π / (a * t / (a + t) + b))) * rexp (-(a * t / (a + t) * b / (a * t / (a + t) + b)) * ds A B) = …
  dsimp only; /-> ⊢ … = p3 (π ^ 2 / (a * b + t * (a + b))) * rexp (-(a * b * ds A B) * t / (a * b + t * (a + b))) -/ congr 2 <;> field_simp <;> ring
def lin (n:ℕ) (c:ℕ→ℝ) (u:ℕ→S) : S := ∑ i∈range n,c i•u i
lemma lin_ap (n c u x) : lin n c u x=∑ i∈range n,c i*u i x := by simp [lin]
lemma lin_l (B:BF) (n c u h) : B (lin n c u) h=∑ i∈range n,c i*B (u i) h := by simp [lin]
lemma lin_r (B:S→ₗ[ℝ]ℝ) (n c u) : B (lin n c u)=∑ i∈range n,c i*B (u i) := by simp [lin]
lemma lin_m (B:S→ₗ[ℝ]S) (n c u) : B (lin n c u)=lin n c fun i=>B (u i) := by simp [lin]
lemma lin_2 (B:BF) (n c u m d v) : B (lin n c u) (lin m d v)=∑ i∈range n,c i*∑ j∈range m,d j*B (u i) (v j) := by rw [lin_l]; simp only [lin_r]
section
open FourierTransform
lemma ft_ga {a} (h:0<a) (x) : 𝓕 (cpx (ga a 0)) x=((p3 (π/a)*exp (-(1/(4*a))*(4*π^2*‖x‖^2)):ℝ):ℂ) := by
  have : ⇑(cpx (ga a 0))=fun v=>Complex.exp (-a*‖v‖^2) := by ext v; /-> v : Space  ⊢ (cpx (ga a 0)) v = Complex.exp (-↑a * ↑‖v‖ ^ 2) -/ simp [ga_ap h,ds_n]
  rw [SchwartzMap.fourier_coe,this,fourier_gaussian_innerProductSpace (by simpa),←p3_r (by positivity),Complex.ofReal_mul,Complex.ofReal_cpow (by positivity)]
  --> ⊢ (↑π / ↑a) ^ (↑(Module.finrank ℝ Space) / 2) * Complex.exp (-↑π ^ 2 * ↑‖x‖ ^ 2 / ↑a) = ↑(π / a) ^ ↑(3 / 2) * ↑(rexp …)
  push_cast; congr 2
  --> ⊢ ↑(Module.finrank ℝ Space) / 2 = 3 / 2
  · simp
  --> ⊢ -↑π ^ 2 * ↑‖x‖ ^ 2 / ↑a = -(1 / (4 * ↑a)) * (4 * ↑π ^ 2 * ↑‖x‖ ^ 2)
  · ring
lemma planch (f g:S) : Integrable (fun x=>(inner ℂ (𝓕 (cpx f) x) (𝓕 (cpx g) x)).re) ∧ ∫ x,(inner ℂ (𝓕 (cpx f) x) (𝓕 (cpx g) x)).re=ip f g := by
  have : Integrable (fun x=>inner ℂ (𝓕 (cpx f) x) (𝓕 (cpx g) x)) := by
    simp only [RCLike.inner_apply]
    --> ⊢ Integrable (fun x => (𝓕 (cpx g)) x * (starRingEnd ℂ) ((𝓕 (cpx f)) x)) volume
    exact (𝓕 (cpx g)).integrable.mul_bdd (by fun_prop) (ae_of_all _ fun y=>(RCLike.norm_conj _).le.trans ((𝓕 (cpx f)).norm_le_seminorm ℝ y))
  refine ⟨this.re,(integral_re this).trans ?_⟩
  --> ⊢ RCLike.re (∫ (x : Space), inner ℂ ((𝓕 (cpx f)) x) ((𝓕 (cpx g)) x)) = (ip f) g
  rw [SchwartzMap.integral_inner_fourier_fourier]; /-> ⊢ RCLike.re (∫ (x : Space), inner ℂ ((cpx f) x) ((cpx g) x)) = (ip f) g -/ simp [←Complex.ofReal_mul,integral_complex_ofReal,ip_ap,mul_comm]
lemma ft_dd (k f x) : 𝓕 (cpx (dd k f)) x=2*π*Complex.I*(x k)*𝓕 (cpx f) x := by
  have : cpx (dd k f)=LineDeriv.lineDerivOp (ek k) (cpx f) := by
    ext y; /-> y : Space  ⊢ (cpx ((dd k) f)) y = (LineDeriv.lineDerivOp (ek k) (cpx f)) y -/ exact (congrArg (· (ek k)) (Complex.ofRealCLM.hasFDerivAt.comp y f.differentiableAt.hasFDerivAt).fderiv).symm
  rw [this,SchwartzMap.fourier_lineDerivOp_eq,SchwartzMap.smul_apply,SchwartzMap.smulLeftCLM_apply_apply (by fun_prop)]
  --> ⊢ (2 * ↑π * Complex.I) • inner ℝ x (ek k) • (𝓕 (cpx f)) x = 2 * ↑π * Complex.I * ↑(x.ofLp k) * (𝓕 (cpx f)) x
  simp [EuclideanSpace.inner_single_right,mul_assoc]
def Dual (e τ:ℝ) (K:S) := ∀ f g,2*ip f g≤HH e g g+(GG K f f+τ*ip f f)
lemma dual (n w) (a:ℕ→ℝ) (ha:∀ i,0<a i) (e τ:ℝ) (he:0<e) (h:∀ u:ℝ,0≤u→1/(u/2+e)≤∑ i∈range n,w i*p3 (π/a i)*exp (-(1/(4*a i))*u)+τ) : Dual e τ (lin n w fun i=>ga (a i) 0) := by
  intro f g
  --> f g : S  ⊢ 2 * (ip f) g ≤ ((HH e) g) g + (((GG (lin n w fun i => ga (a i) 0)) f) f + τ * (ip f) f)
  set K := lin n w fun i=>ga (a i) 0
  --> ⊢ 2 * (ip f) g ≤ ((HH e) g) g + (((GG K) f) f + τ * (ip f) f)
  have h1 : cpx K=∑ i∈range n,w i•cpx (ga (a i) 0) := by simp [K,cpx,lin]
  have h2 : cpx (cv f K)=SchwartzMap.convolution (ContinuousLinearMap.mul ℂ ℂ) (cpx f) (cpx K) := by ext x; /-> x : Space  ⊢ (cpx ((cv f) K)) x = (((SchwartzMap.convolution (ContinuousLinearMap.mul ℂ ℂ)) (cpx f)) (cpx K)) x -/ rw [cvc,cpx_ap,cv_ap]
  have ad {F G:Space→ℝ} {a b:ℝ} (h:Integrable F∧∫ x,F x=a) (c:ℝ) (k:Integrable G∧∫ x,G x=b) : Integrable (fun x=>F x+c*G x)∧∫ x,F x+c*G x=a+c*b :=
    ⟨h.1.add (k.1.const_mul c),by rw [integral_add h.1 (k.1.const_mul c),integral_const_mul,h.2,k.2]⟩
  have p k := planch (dd k g) (dd k g)
  --> p : ∀ (k : Fin 3), Integrable (fun x => (inner ℂ ((𝓕 (cpx ((dd k) g))) x) ((𝓕 (cpx ((dd k) g))) x)).re) volume ∧ ∫ (x : Space), (inner ℂ ((𝓕 (cpx ((dd k) g))) x) ((𝓕 (cpx ((dd k) g))) x)).re = (ip ((dd k) g)) ((dd k) g)
  have := (ad (ad (ad (ad (ad (ad (planch (cv f K) f) τ (planch f f)) e (planch g g)) (-2) (planch f g)) (1/2) (p 0)) (1/2) (p 1)) (1/2) (p 2)).2
  have := le_of_le_of_eq (integral_nonneg fun x=>?_) this
  --> this : 0 ≤ (ip ((cv f) K)) f + τ * (ip f) f + e * (ip g) g + -2 * (ip f) g + 1 / 2 * (ip ((dd 0) g)) ((dd 0) g) + 1 / 2 * (ip ((dd 1) g)) ((dd 1) g) + 1 / 2 * (ip ((dd 2) g)) ((dd 2) g)
  · simp only [HH_ap,TT_ap,GG_ap,Fin.sum_univ_three]; /-> ⊢ 2 * (ip f) g ≤ 1 / 2 * ((ip ((dd 0) g)) ((dd 0) g) + (ip ((dd 1) g)) ((dd 1) g) + (ip ((dd 2) g)) ((dd 2) g)) + e * (ip g) g + ((ip ((cv f) K)) f + τ * (ip f) f) -/ linarith
  --> x : Space  ⊢ (long)
  obtain ⟨k,hk,hl⟩ : ∃ k:ℝ,𝓕 (cpx K) x=k ∧ 1/(4*π^2*‖x‖^2/2+e)≤k+τ := ⟨_,by rw [h1]; simp [ft_ga,ha,mul_assoc],h _ (by positivity)⟩
  have q (s t:ℝ) : 2*s*t≤(4*π^2*‖x‖^2/2+e)*t^2+(k+τ)*s^2 := by
    grw [←hl]
    --> ⊢ 2 * s * t ≤ (4 * π ^ 2 * ‖x‖ ^ 2 / 2 + e) * t ^ 2 + 1 / (4 * π ^ 2 * ‖x‖ ^ 2 / 2 + e) * s ^ 2
    have : 0<4*π^2*‖x‖^2/2+e := by positivity
    generalize 4*π^2*‖x‖^2/2+e=z at this; field_simp; /-> z : ℝ;  this : 0 < z  ⊢ 2 * s * t * z ≤ t ^ 2 * z ^ 2 + s ^ 2 -/ nlinarith only [sq_nonneg (z*t-s)]
  simp only [RCLike.inner_apply,ft_dd,h2,SchwartzMap.fourier_convolution,SchwartzMap.pairing_apply_apply,hk]
  generalize 𝓕 (cpx f) x=s; generalize 𝓕 (cpx g) x=t
  --> s t : ℂ  ⊢ (long)
  have := add_le_add (q s.re t.re) (q s.im t.im)
  --> this : 2 * s.re * t.re + 2 * s.im * t.im ≤ (4 * π ^ 2 * ‖x‖ ^ 2 / 2 + e) * t.re ^ 2 + (k + τ) * s.re ^ 2 + ((4 * π ^ 2 * ‖x‖ ^ 2 / 2 + e) * t.im ^ 2 + (k + τ) * s.im ^ 2)
  --> ⊢ (long)
  simp [EuclideanSpace.norm_sq_eq,Fin.sum_univ_three] at this ⊢; /-> this : 2 * s.re * t.re + 2 * s.im * t.im ≤ (4 * π ^ 2 * (x.ofLp 0 ^ 2 + x.ofLp 1 ^ 2 + x.ofLp 2 ^ 2) / 2 + e) * t.re ^ 2 + (k + τ) * s.re ^ 2 + ((4 * π ^ 2 * (x.ofLp 0 ^ 2 + x.ofLp 1 ^ 2 + x.ofLp 2 ^ 2) / 2 + e) * t.im ^ 2 + (k + τ) * s.im ^ 2)  ⊢ (long) -/ linarith
end
end Z
end

noncomputable section
open MeasureTheory Real Filter Topology
open Finset hiding inf sup
namespace Z
section
open Classical
def ON (B:BF) {ι:Type} (e:ι→S) := ∀ i j,B (e i) (e j)=if i=j then 1 else 0
def Tr (q:S→ℝ) (C:ℝ) := ∃ (ι:Type) (_:Fintype ι) (F:ι→S),(∀ f,q f≤∑ i,ip (F i) f^2)∧∑ i,ip (F i) (F i)≤C
lemma Tr.mono {q r C D} (h:Tr q C) (a:∀ f,r f≤q f) (b:C≤D) : Tr r D := by
  obtain ⟨ι,_,F,h,k⟩ := h; /-> ι : Type;  w✝ : Fintype ι;  F : ι → S;  h : ∀ (f : S), q f ≤ ∑ i, (ip (F i)) f ^ 2;  k : ∑ i, (ip (F i)) (F i) ≤ C -/ exact ⟨ι,_,F,fun f=>(a f).trans (h f),k.trans b⟩
lemma Tr.add {q r C D} (h:Tr q C) (k:Tr r D) : Tr (fun f=>q f+r f) (C+D) := by
  obtain ⟨ι,_,F,a,b⟩ := h; obtain ⟨κ,_,G,c,d⟩ := k
  --> ι : Type;  w✝¹ : Fintype ι;  F : ι → S;  a : ∀ (f : S), q f ≤ ∑ i, (ip (F i)) f ^ 2
  --> b : ∑ i, (ip (F i)) (F i) ≤ C;  κ : Type;  w✝ : Fintype κ;  G : κ → S
  --> c : ∀ (f : S), r f ≤ ∑ i, (ip (G i)) f ^ 2;  d : ∑ i, (ip (G i)) (G i) ≤ D
  exact ⟨ι⊕κ,inferInstance,Sum.elim F G,fun f=>by simpa using add_le_add (a f) (c f),by simpa using add_le_add b d⟩
lemma cs (B:BF) (hs:∀ f g,B f g=B g f) (h:∀ f,0≤B f f) (f g) : B f g^2≤B f f*B g g := by
  have := discrim_le_zero (a:=B f f) (b:=2*B f g) (c:=B g g) fun t=>by have := h (t•f+g); simp [hs g f] at this; /-> t : ℝ;  this : 0 ≤ t * (t * (B f) f + (B f) g) + (t * (B f) g + (B g) g)  ⊢ 0 ≤ (B f) f * (t * t) + 2 * (B f) g * t + (B g) g -/ linarith
  --> this : discrim ((B f) f) (2 * (B f) g) ((B g) g) ≤ 0
  unfold discrim at this; /-> this : (2 * (B f) g) ^ 2 - 4 * (B f) f * (B g) g ≤ 0 -/ linarith
lemma diagz (q:BF) (hs:∀ f g,q f g=q g f) {ι:Type} [Fintype ι] (e:ι→S) (he:ON ip e) :
    ∃ v:ι→S,ON ip v∧(∀ i j,i≠j→q (v i) (v j)=0)∧∀ B:BF,∑ i,B (v i) (v i)=∑ i,B (e i) (e i) := by
  let M (B:BF) : Matrix ι ι ℝ := .of fun i j=>B (e i) (e j)
  have H : (M q).IsHermitian := by ext i j; /-> i j : ι  ⊢ (M q).conjTranspose i j = M q i j -/ exact hs _ _
  let U : Matrix ι ι ℝ := H.eigenvectorUnitary
  have u1 : star U*U=1 := H.eigenvectorUnitary.2.1
  have u2 : U*star U=1 := H.eigenvectorUnitary.2.2
  have k (B:BF) (i j) : B (∑ a,U a i•e a) (∑ a,U a j•e a)=(star U*M B*U) i j := by
    simp [Matrix.mul_apply,M,mul_comm]
  refine ⟨fun i=>∑ a,U a i•e a,fun i j=>?_,fun i j h=>?_,fun B=>?_⟩ <;> simp only [k]
  --> i j : ι  ⊢ (star U * M ip * U) i j = if i = j then 1 else 0
  · rw [show M ip=1 by ext i j; exact he i j,mul_one,u1]; /-> ⊢ 1 i j = if i = j then 1 else 0 -/ rfl
  --> i j : ι;  h : i ≠ j  ⊢ (star U * M q * U) i j = 0
  · have := congrFun₂ H.conjStarAlgAut_star_eigenvectorUnitary i j
    --> this : ((Unitary.conjStarAlgAut ℝ (Matrix ι ι ℝ)) (star H.eigenvectorUnitary)) (M q) i j = Matrix.diagonal (RCLike.ofReal ∘ H.eigenvalues) i j
    simpa [h,U] using this
  --> B : BF  ⊢ ∑ x, (star U * M B * U) x x = ∑ i, (B (e i)) (e i)
  · change Matrix.trace (star U*M B*U)=_
    --> ⊢ (star U * M B * U).trace = ∑ i, (B (e i)) (e i)
    rw [Matrix.trace_mul_cycle,u2,one_mul]; /-> ⊢ (M B).trace = ∑ i, (B (e i)) (e i) -/ rfl
lemma unitz (f:S) (h:f≠0) : ∃ (c:ℝ) (u:S),0<c∧ip u u=1∧f=c•u := by
  have p : 0< ip f f := (ip_nn f).lt_of_ne' (mt (ip_def f) h)
  have := sqrt_pos.2 p
  --> this : 0 < √((ip f) f)
  refine ⟨_,(√(ip f f))⁻¹•f,this,?_,by simp [this.ne']⟩
  --> ⊢ (ip ((√((ip f) f))⁻¹ • f)) ((√((ip f) f))⁻¹ • f) = 1
  simp; field_simp; /-> ⊢ (ip f) f = √((ip f) f) ^ 2 -/ rw [sq_sqrt p.le]
lemma kyfan (q:BF) (hs:∀ f g,q f g=q g f) (C δ:ℝ) (hδ:0<δ) (h:∀ (ι:Type) [Fintype ι] (e:ι→S),ON ip e→∑ i,q (e i) (e i)≤C) : Tr (fun f=>q f f-δ*ip f f) C := by
  obtain ⟨s,⟨s0,s1⟩,s2⟩ : ∃ s:ℝ,s∈Set.Ioo 0 1∧s*(|C|+2)<δ := by
    obtain ⟨s,a,b⟩ := exists_pos_mul_lt hδ (|C|+2)
    --> s : ℝ;  a : 0 < s;  b : (|C| + 2) * s < δ
    exact ⟨min s (1/2),⟨by positivity,by norm_num⟩,by grw [min_le_left]; /-> ⊢ s * (|C| + 2) < δ -/ linarith⟩
  let X := {x|∃ (ι:Type) (_:Fintype ι) (e:ι→S),ON ip e∧∑ i,q (e i) (e i)=x}
  have bd : BddAbove X := ⟨C,by rintro _ ⟨ι,_,e,a,rfl⟩; /-> ι : Type;  w✝ : Fintype ι;  e : ι → S;  a : ON ip e  ⊢ ∑ i, (q (e i)) (e i) ≤ C -/ exact h ι e a⟩
  obtain ⟨ι,_,e,he,ho,hp,hm⟩ : ∃ (ι:Type) (_:Fintype ι) (e:ι→S),ON ip e∧(∀ i j,i≠j→q (e i) (e j)=0)∧(∀ i,0≤q (e i) (e i))∧sSup X-s^2<∑ i,q (e i) (e i) := by
    obtain ⟨_,⟨ι,_,e,a,rfl⟩,b⟩ := exists_lt_of_lt_csSup (s:=X) ⟨_,Empty,inferInstance,0,fun i=>i.elim,rfl⟩ (sub_lt_self _ (pow_pos s0 2))
    --> ι : Type;  w✝ : Fintype ι;  e : ι → S;  a : ON ip e;  b : sSup X - s ^ 2 < ∑ i, (q (e i)) (e i)
    obtain ⟨v,a,c,d⟩ := diagz q hs e a
    --> v : ι → S;  a : ON ip v;  c : ∀ (i j : ι), i ≠ j → (q (v i)) (v j) = 0
    --> d : ∀ (B : BF), ∑ i, (B (v i)) (v i) = ∑ i, (B (e i)) (e i)
    refine ⟨{i//0≤q (v i) (v i)},inferInstance,fun i=>v i,fun i j=>by simp [a i j,Subtype.ext_iff],fun i j h=>c _ _ (Subtype.coe_ne_coe.2 h),fun i=>i.2,b.trans_le ?_⟩
    --> ⊢ ∑ i, (q (e i)) (e i) ≤ ∑ i, (q ((fun i => v ↑i) i)) ((fun i => v ↑i) i)
    rw [←d,←Fintype.sum_subtype_add_sum_subtype (fun i=>0≤q (v i) (v i))]
    --> ⊢ ∑ i, (q (v ↑i)) (v ↑i) + ∑ i, (q (v ↑i)) (v ↑i) ≤ ∑ i, (q ((fun i => v ↑i) i)) ((fun i => v ↑i) i)
    exact add_le_of_nonpos_right (sum_nonpos fun i _=>(not_le.1 i.2).le)
  --> ι : Type;  w✝ : Fintype ι;  e : ι → S;  he : ON ip e;  ho : ∀ (i j : ι), i ≠ j → (q (e i)) (e j) = 0
  --> hp : ∀ (i : ι), 0 ≤ (q (e i)) (e i);  hm : sSup X - s ^ 2 < ∑ i, (q (e i)) (e i)
  have k1 (w) (hw:∀ i,ip (e i) w=0) : q w w≤ s^2*ip w w := by
    by_cases z:w=0
    --> z : w = 0
    · simp [z]
    --> z : ¬w = 0
    obtain ⟨c,u,c0,hu,rfl⟩ := unitz w z
    --> c : ℝ;  u : S;  c0 : 0 < c;  hu : (ip u) u = 1;  hw : ∀ (i : ι), (ip (e i)) (c • u) = 0
    --> z : ¬c • u = 0  ⊢ (q (c • u)) (c • u) ≤ s ^ 2 * (ip (c • u)) (c • u)
    simp [c0.ne'] at hw
    --> hw : ∀ (i : ι), (ip (e i)) u = 0
    have := le_csSup bd ⟨Option ι,inferInstance,fun o=>o.elim u e,by rintro (_|i) (_|j) <;> simp [hu,hw,ip_c u (e _),he _ _],rfl⟩
    --> this : ∑ i, (q ((fun o => o.elim u e) i)) ((fun o => o.elim u e) i) ≤ sSup X
    simp [hu] at this ⊢
    --> this : (q u) u + ∑ i, (q (e i)) (e i) ≤ sSup X  ⊢ c * (c * (q u) u) ≤ s ^ 2 * (c * c)
    have : q u u≤ s^2 := by linarith
    linarith [mul_le_mul_of_nonneg_left this (sq_nonneg c)]
  have pr (v) (hv:∑ i,ip (e i) v•e i=v) (B:BF) (z) : ∑ i,ip (e i) v*B (e i) z=B v z := by simpa using congrArg (B · z) hv
  have k2 (v w) (hv:∑ i,ip (e i) v•e i=v) (hw:∀ i,ip (e i) w=0) : 2*q v w+q w w≤ s^2*ip v v+(|C|+1)*ip w w := by
    have o : ip v w=0 := by simp [←pr v hv ip w,hw]
    have ss : s^2≤1 := by nlinarith
    by_cases z:v=0
    --> z : v = 0
    · simp [z]; /-> ⊢ (q w) w ≤ (|C| + 1) * (ip w) w -/ nlinarith [k1 w hw,ip_nn w,abs_nonneg C]
    --> z : ¬v = 0
    have z' : v+w≠0 := fun k=>z (ip_def v (by simpa [o] using congrArg (ip v) k))
    obtain ⟨c,u,c0,hu,rfl⟩ := unitz v z
    --> c : ℝ;  u : S;  c0 : 0 < c;  hu : (ip u) u = 1;  hv : ∑ i, (ip (e i)) (c • u) • e i = c • u
    --> o : (ip (c • u)) w = 0;  z : ¬c • u = 0;  z' : c • u + w ≠ 0
    --> ⊢ 2 * (q (c • u)) w + (q w) w ≤ s ^ 2 * (ip (c • u)) (c • u) + (|C| + 1) * (ip w) w
    obtain ⟨d,x,d0,hx,E⟩ := unitz _ z'
    --> d : ℝ;  x : S;  d0 : 0 < d;  hx : (ip x) x = 1;  E : c • u + w = d • x
    have P := pr u (smul_right_injective S c0.ne' (by simpa [smul_sum,mul_smul] using hv))
    --> P : ∀ (B : BF) (z : S), ∑ i, (ip (e i)) u * (B (e i)) z = (B u) z
    have ex (i) : ip (e i) x=c/d*ip (e i) u := by have := congrArg (ip (e i)) E; simp [hw] at this; field_simp; /-> this : c * (ip (e i)) u = d * (ip (e i)) x  ⊢ (ip (e i)) x * d = c * (ip (e i)) u -/ linarith
    simp [c0.ne'] at o
    --> o : (ip u) w = 0
    have ux : ip u x=c/d := by have := congrArg (ip u) E; simp [o,hu] at this; field_simp; /-> this : c = d * (ip u) x  ⊢ (ip u) x * d = c -/ linarith
    have a := le_csSup bd ⟨ι,inferInstance,fun i=>e i+ip (e i) u•(x-u),fun i j=>by rw [←he i j]; simp [ip_c x (e _),ip_c u (e _),ip_c x u,ex,ux,hu,hx]; ring,rfl⟩
    --> a : ∑ i, (q ((fun i => e i + (ip (e i)) u • (x - u)) i)) ((fun i => e i + (ip (e i)) u • (x - u)) i) ≤ sSup X
    have b (i z) : q (e i+ip (e i) u•z) (e i+ip (e i) u•z)=q (e i) (e i)+2*(ip (e i) u*q (e i) z)+q z z*(ip (e i) u*ip (e i) u) := by simp [hs z (e i)]; /-> ⊢ (q (e i)) (e i) + (ip (e i)) u * (q (e i)) z + (ip (e i)) u * ((q (e i)) z + (ip (e i)) u * (q z) z) = … -/ ring
    simp only [b,sum_add_distrib,←mul_sum,P] at a
    --> a : ∑ x, (q (e x)) (e x) + 2 * (q u) (x - u) + (q (x - u)) (x - u) * (ip u) u ≤ sSup X
    simp [hu,hs x u] at a
    --> a : ∑ x, (q (e x)) (e x) + 2 * ((q u) x - (q u) u) + ((q x) x - (q u) x - ((q u) x - (q u) u)) ≤ sSup X
    have a : q x x≤q u u+s^2 := by linarith
    have e1 := congrArg (fun z=>q z z) E
    --> e1 : (q (c • u + w)) (c • u + w) = (q (d • x)) (d • x)
    have e2 := congrArg (fun z=>ip z z) E
    --> e2 : (ip (c • u + w)) (c • u + w) = (ip (d • x)) (d • x)
    simp [hs w u,ip_c w u,o,hu,hx] at e1 e2 ⊢
    --> e1 : c * (c * (q u) u + (q u) w) + (c * (q u) w + (q w) w) = d * (d * (q x) x)
    --> e2 : c * c + (ip w) w = d * d  ⊢ 2 * (c * (q u) w) + (q w) w ≤ s ^ 2 * (c * c) + (|C| + 1) * (ip w) w
    have b : q u u≤C := by simpa using h Unit (fun _=>u) (by simp [ON,hu])
    have b : q u u+s^2≤|C|+1 := by linarith [le_abs_self C]
    have := ip_nn w
    --> this : 0 ≤ (ip w) w
    linear_combination e1+d^2*a-(q u u+s^2)*e2+ip w w*b
  refine ⟨ι,inferInstance,fun i=>√(q (e i) (e i))•e i,fun f=>?_,by simpa [he _ _,hp] using h ι e he⟩
  --> f : S
  --> ⊢ (fun f => (q f) f - δ * (ip f) f) f ≤ ∑ i, (ip ((fun i => √((q (e i)) (e i)) • e i) i)) f ^ 2
  obtain ⟨v,hv⟩ : ∃ v,v=∑ i,ip (e i) f•e i := ⟨_,rfl⟩
  have ev (i) : ip (e i) v=ip (e i) f := by simp [hv,he _ _]
  have qv : ∑ i,ip (√(q (e i) (e i))•e i) f^2=q v v := by
    simp [hv,mul_pow,hp]; refine sum_congr rfl fun i _=>?_
    --> i : ι;  x✝ : i ∈ univ
    --> ⊢ (q (e i)) (e i) * (ip (e i)) f ^ 2 = (ip (e i)) f * ∑ x, (ip (e x)) f * (q (e x)) (e i)
    rw [Fintype.sum_eq_single i fun j h=>by simp [ho _ _ h]]; /-> ⊢ (q (e i)) (e i) * (ip (e i)) f ^ 2 = (ip (e i)) f * ((ip (e i)) f * (q (e i)) (e i)) -/ ring
  rw [qv]; simp only [←ev] at hv
  --> hv : v = ∑ x, (ip (e x)) v • e x  ⊢ (fun f => (q f) f - δ * (ip f) f) f ≤ (q v) v
  obtain ⟨w,rfl⟩ : ∃ w,f=v+w := ⟨f-v,by simp⟩
  --> ⊢ (fun f => (q f) f - δ * (ip f) f) (v + w) ≤ (q v) v
  have hw (i) : ip (e i) w=0 := by simpa using ev i
  have o : ip v w=0 := by simp [←pr v hv.symm ip w,hw]
  have a := k2 v (s•w) hv.symm (by simp [hw])
  --> a : 2 * (q v) (s • w) + (q (s • w)) (s • w) ≤ s ^ 2 * (ip v) v + (|C| + 1) * (ip (s • w)) (s • w)
  simp [hs w v,ip_c w v,o] at a ⊢
  --> a : 2 * (s * (q v) w) + s * (s * (q w) w) ≤ s ^ 2 * (ip v) v + (|C| + 1) * (s * (s * (ip w) w))
  --> ⊢ (q v) v + (q v) w + ((q v) w + (q w) w) ≤ (q v) v + δ * ((ip v) v + (ip w) w)
  have a : 2*q v w+s*q w w≤ s*ip v v+(|C|+1)*s*ip w w := le_of_mul_le_mul_left (by linarith) s0
  have b := mul_le_mul_of_nonneg_left (k1 w hw) (sub_pos.2 s1).le
  --> b : (1 - s) * (q w) w ≤ (1 - s) * (s ^ 2 * (ip w) w)
  have c : s≤δ := by nlinarith only [s2,s0,abs_nonneg C]
  have d : (|C|+1)*s+(1-s)*s^2≤δ := by nlinarith only [s2,s0,s1,pow_pos s0 3]
  linarith [mul_le_mul_of_nonneg_left c (ip_nn v),mul_le_mul_of_nonneg_left d (ip_nn w)]
lemma bessel {B:BF} {ι:Type} [Fintype ι] {e:ι→S} (he:ON B e) {f c} (h:∀ g,2*ip f g≤B g g+c) : ∑ i,ip f (e i)^2≤c := by
  have := h (∑ i,ip f (e i)•e i)
  --> this : 2 * (ip f) (∑ i, (ip f) (e i) • e i) ≤ (B (∑ i, (ip f) (e i) • e i)) (∑ i, (ip f) (e i) • e i) + c
  simp [he _ _,←sq] at this; /-> this : 2 * ∑ x, (ip f) (e x) ^ 2 ≤ ∑ x, (ip f) (e x) ^ 2 + c -/ linarith
lemma ip_two (f g) : 2*ip f g≤ ip g g+ip f f := by have := ip_nn (f-g); simp [ip_c g f] at this; /-> this : (ip f) g ≤ (ip f) f - (ip f) g + (ip g) g -/ linarith
def Gram (n:ℕ) (d:ℕ→S) (c:ℝ) := ∀ f,∑ a∈range n,ip f (d a)^2≤c*ip f f
def Gram' (n:ℕ) (d:ℕ→S) (c:ℝ) := ∀ x,ip (lin n x d) (lin n x d)≤c*∑ a∈range n,x a^2
lemma Gram'.g {n d c} (h:Gram' n d c) (hc:0<c) : Gram n d c := fun f=>by
  --> ⊢ ∑ a ∈ range n, (ip f) (d a) ^ 2 ≤ c * (ip f) f
  have a := h fun a=>ip f (d a)
  --> a : (ip (lin n (fun a => (ip f) (d a)) d)) (lin n (fun a => (ip f) (d a)) d) ≤ c * ∑ a ∈ range n, (ip f) (d a) ^ 2
  have b := ip_two (c•f) (lin n (fun a=>ip f (d a)) d)
  --> b : 2 * (ip (c • f)) (lin n (fun a => (ip f) (d a)) d) ≤ (ip (lin n (fun a => (ip f) (d a)) d)) (lin n (fun a => (ip f) (d a)) d) + (ip (c • f)) (c • f)
  simp [lin_r (ip f),←sq] at b
  --> b : 2 * (c * ∑ x ∈ range n, (ip f) (d x) ^ 2) ≤ … + c * (c * (ip f) f)
  exact le_of_mul_le_mul_left (by linarith) hc
def LL (n:ℕ) (l d:ℕ→S) : S→ₗ[ℝ]S := ∑ a∈range n,(ip (d a)).smulRight (l a)
lemma LL_ap (n l d f) : LL n l d f=lin n (fun a=>ip (d a) f) l := by simp [LL,lin]
lemma Tr.comp {q C} (h:Tr q C) {n} {l d:ℕ→S} {c} (σ:ℕ→ℝ) (hc:0<c) (hσ:∀ a<n,0<σ a*(2-σ a)) (h1:Gram' n d 1) (h2:Gram' n (fun a=>(1/√(σ a*(2-σ a)))•(l a-σ a•d a)) c) : Tr (fun f=>q (f-LL n l d f)) ((1+c)*C) := by
  obtain ⟨ι,_,F,h,k⟩ := h
  --> ι : Type;  w✝ : Fintype ι;  F : ι → S;  h : ∀ (f : S), q f ≤ ∑ i, (ip (F i)) f ^ 2
  --> k : ∑ i, (ip (F i)) (F i) ≤ C
  refine ⟨ι,inferInstance,fun i=>F i-lin n (fun a=>ip (F i) (l a)) d,fun f=>(h _).trans (by simp [LL_ap,lin,mul_comm]),?_⟩
  --> ⊢ ∑ i, (ip ((fun i => F i - lin n (fun a => (ip (F i)) (l a)) d) i)) ((fun i => F i - lin n (fun a => (ip (F i)) (l a)) d) i) ≤ (1 + c) * C
  grw [←k,mul_sum]; refine sum_le_sum fun i _=>?_
  --> i : ι;  x✝ : i ∈ univ  ⊢ … ≤ (1 + c) * (ip (F i)) (F i)
  beta_reduce; generalize F i=f
  --> f : S
  --> ⊢ (ip (f - lin n (fun a => (ip f) (l a)) d)) (f - lin n (fun a => (ip f) (l a)) d) ≤ (1 + c) * (ip f) f
  have a := h1 fun a=>ip f (l a)
  --> a : (ip (lin n (fun a => (ip f) (l a)) d)) (lin n (fun a => (ip f) (l a)) d) ≤ 1 * ∑ a ∈ range n, (ip f) (l a) ^ 2
  have b : ∑ a∈range n,(ip f (l a)^2-2*(ip f (l a)*ip f (d a)))≤c*ip f f := by
    refine le_trans (sum_le_sum fun a ha=>?_) (h2.g hc f)
    --> a : ℕ;  ha : a ∈ range n
    --> ⊢ (ip f) (l a) ^ 2 - 2 * ((ip f) (l a) * (ip f) (d a)) ≤ (ip f) ((1 / √(σ a * (2 - σ a))) • (l a - σ a • d a)) ^ 2
    have p := hσ a (mem_range.1 ha)
    --> p : 0 < σ a * (2 - σ a)
    simp only [map_smul,map_sub,smul_eq_mul,one_div,mul_pow,inv_pow,sq_sqrt p.le]
    --> ⊢ … ≤ (σ a * (2 - σ a))⁻¹ * ((ip f) (l a) - σ a * (ip f) (d a)) ^ 2
    rw [le_inv_mul_iff₀ p]; /-> ⊢ σ a * (2 - σ a) * ((ip f) (l a) ^ 2 - 2 * ((ip f) (l a) * (ip f) (d a))) ≤ … -/ linarith [sq_nonneg ((1-σ a)*ip f (l a)+σ a*ip f (d a)),show 0≤((1-σ a)*ip f (l a)+σ a*ip f (d a))^2 by positivity]
  simp only [map_sub,LinearMap.sub_apply,ip_c (lin _ _ _) f,lin_r (ip f),sum_sub_distrib,←mul_sum] at b ⊢; /-> b : ∑ x ∈ range n, (ip f) (l x) ^ 2 - 2 * ∑ i ∈ range n, (ip f) (l i) * (ip f) (d i) ≤ c * (ip f) f  ⊢ (ip f) f - ∑ i ∈ range n, (ip f) (l i) * (ip f) (d i) - (∑ i ∈ range n, (ip f) (l i) * (ip f) (d i) - (ip (lin n (fun a => (ip f) (l a)) d)) (lin n (fun a => (ip f) (l a)) d)) ≤ (1 + c) * (ip f) f -/ linarith
lemma trL {n} (l:ℕ→S) {d} (h1:Gram' n d 1) (V:S) (hV:∀ x,0≤V x) (δ) (hδ:0<δ) : Tr (fun f=>wf V (LL n l d f) (LL n l d f)-δ*ip f f) (ip V (∑ a∈range n,ml (l a) (l a))) := by
  refine kyfan ((wf V).compl₁₂ (LL n l d) (LL n l d)) (fun _ _=>wf_c ..) _ δ hδ fun ι _ e he=>?_
  --> ι : Type;  x✝ : Fintype ι;  e : ι → S;  he : ON ip e
  --> ⊢ ∑ i, ((LinearMap.compl₁₂ (wf V) (LL n l d) (LL n l d)) (e i)) (e i) ≤ (ip V) (∑ a ∈ range n, (ml (l a)) (l a))
  simp only [LinearMap.compl₁₂_apply,wf_e]; rw [←map_sum]
  --> ⊢ (ip V) (∑ x, (ml ((LL n l d) (e x))) ((LL n l d) (e x))) ≤ (ip V) (∑ a ∈ range n, (ml (l a)) (l a))
  refine It_le fun x=>mul_le_mul_of_nonneg_left ?_ (hV x)
  --> x : Space
  --> ⊢ (∑ x, (ml ((LL n l d) (e x))) ((LL n l d) (e x))) x ≤ (∑ a ∈ range n, (ml (l a)) (l a)) x
  have := (bessel he (ip_two _)).trans (h1 fun a=>l a x)
  --> this : ∑ i, (ip (lin n (fun a => (l a) x) d)) (e i) ^ 2 ≤ 1 * ∑ a ∈ range n, (l a) x ^ 2
  simp only [sum_ap,ml_ap,LL_ap,lin_ap,lin_l,sq,one_mul] at this ⊢; /-> this : ∑ x_1, (∑ i ∈ range n, (l i) x * (ip (d i)) (e x_1)) * ∑ i ∈ range n, (l i) x * (ip (d i)) (e x_1) ≤ ∑ x_1 ∈ range n, (l x_1) x * (l x_1) x  ⊢ ∑ i, (∑ i_1 ∈ range n, (ip (d i_1)) (e i) * (l i_1) x) * ∑ i_1 ∈ range n, (ip (d i_1)) (e i) * (l i_1) x ≤ ∑ i ∈ range n, (l i) x * (l i) x -/ simpa only [mul_comm] using this
lemma cubic {e τ M:ℝ} {K V:S} (k:Space→S) (hk:∀ x y,k x y=K (x-y)) (hD:Dual e τ K) (hτ:0≤τ) (h0:∀ x,0≤V x) (h1:∀ x,V x≤M) {ι:Type} [Fintype ι] {v:ι→S} (hv:ON (HH e) v) (W:S) (hW:∀ x,GG K (ml V (k x)) (ml V (k x))=W x) :
    ∑ i,max (wf V (v i) (v i)-τ*M) 0^3≤ ip V W+τ*M*(ip V V*ip K K) := by
  let p i := cv (ml V (v i)) K
  have M0 := (h0 0).trans (h1 0)
  --> M0 : 0 ≤ M
  have a (i) : max (wf V (v i) (v i)-τ*M) 0^3≤wf V (p i) (p i) := by
    rcases le_or_gt (wf V (v i) (v i)-τ*M) 0 with h|h
    --> h : ((wf V) (v i)) (v i) - τ * M ≤ 0
    · rw [max_eq_right h]; /-> ⊢ 0 ^ 3 ≤ ((wf V) (p i)) (p i) -/ simpa using wf_nn h0 _
    --> h : 0 < ((wf V) (v i)) (v i) - τ * M
    rw [max_eq_left h.le]
    --> ⊢ (((wf V) (v i)) (v i) - τ * M) ^ 3 ≤ ((wf V) (p i)) (p i)
    have a := (single_le_sum (fun _ _=>sq_nonneg _) (mem_univ i)).trans (bessel hv (hD (ml V (v i))))
    --> a : (ip ((ml V) (v i))) (v i) ^ 2 ≤ ((GG K) ((ml V) (v i))) ((ml V) (v i)) + τ * (ip ((ml V) (v i))) ((ml V) (v i))
    have b := It_le (f:=ml (ml V (v i)) (ml V (v i))) (g:=M•ml V (ml (v i) (v i))) fun x=>by
      --> x : Space  ⊢ ((ml ((ml V) (v i))) ((ml V) (v i))) x ≤ (M • (ml V) ((ml (v i)) (v i))) x
      simp; /-> ⊢ V x * (v i) x * (V x * (v i) x) ≤ M * (V x * ((v i) x * (v i) x)) -/ linarith [mul_le_mul_of_nonneg_right (h1 x) (mul_nonneg (h0 x) (sq_nonneg (v i x)))]
    --> b : It ((ml ((ml V) (v i))) ((ml V) (v i))) ≤ It (M • (ml V) ((ml (v i)) (v i)))
    rw [map_smul,It_ml,It_ml,←wf_e V,smul_eq_mul] at b
    --> b : (ip ((ml V) (v i))) ((ml V) (v i)) ≤ M * ((wf V) (v i)) (v i)
    grw [b] at a
    --> a : (ip ((ml V) (v i))) (v i) ^ 2 ≤ ((GG K) ((ml V) (v i))) ((ml V) (v i)) + τ * (M * ((wf V) (v i)) (v i))
    rw [GG_ap,ip_c (cv _ _),←wf_m,←wf_m] at a
    --> a : ((wf V) (v i)) (v i) ^ 2 ≤ ((wf V) (v i)) ((cv ((ml V) (v i))) K) + τ * (M * ((wf V) (v i)) (v i))
    have c := cs _ (wf_c V) (wf_nn h0) (v i) (p i)
    --> c : ((wf V) (v i)) (p i) ^ 2 ≤ ((wf V) (v i)) (v i) * ((wf V) (p i)) (p i)
    change _≤wf V (v i) (p i)+_ at a
    --> a : ((wf V) (v i)) (v i) ^ 2 ≤ ((wf V) (v i)) (p i) + τ * (M * ((wf V) (v i)) (v i))
    generalize wf V (v i) (v i)=r at *
    --> r : ℝ;  h : 0 < r - τ * M;  b : (ip ((ml V) (v i))) ((ml V) (v i)) ≤ M * r
    --> c : ((wf V) (v i)) (p i) ^ 2 ≤ r * ((wf V) (p i)) (p i)
    --> a : r ^ 2 ≤ ((wf V) (v i)) (p i) + τ * (M * r)  ⊢ (r - τ * M) ^ 3 ≤ ((wf V) (p i)) (p i)
    have t := mul_nonneg hτ M0
    --> t : 0 ≤ τ * M
    have r0 : 0<r := by linarith
    refine le_of_mul_le_mul_left (le_trans ?_ c) r0
    --> ⊢ r * (r - τ * M) ^ 3 ≤ ((wf V) (v i)) (p i) ^ 2
    calc _=r*(r-τ*M)^2*(r-τ*M) := by ring
      _≤r*(r-τ*M)^2*r := by gcongr; /-> ⊢ r - τ * M ≤ r -/ linarith
      _=(r*(r-τ*M))^2 := by ring
      _≤_ := by gcongr; /-> ⊢ r * (r - τ * M) ≤ ((wf V) (v i)) (p i) -/ linarith
  have b := It_le (f:=ml V (∑ i,ml (p i) (p i))) (g:=ml V W+(τ*M)•cv (ml V V) (ml K K)) fun x=>by
    --> x : Space  ⊢ ((ml V) (∑ i, (ml (p i)) (p i))) x ≤ ((ml V) W + (τ * M) • (cv ((ml V) V)) ((ml K) K)) x
    have b := bessel hv (hD (ml V (k x)))
    --> b : ∑ i, (ip ((ml V) (k x))) (v i) ^ 2 ≤ ((GG K) ((ml V) (k x))) ((ml V) (k x)) + τ * (ip ((ml V) (k x))) ((ml V) (k x))
    have c (i) : ip (ml V (k x)) (v i)=p i x := by simp [p,cv_ap,ip_ap,hk,mul_right_comm]
    have d : cv (ml V V) (ml K K) x=ip (ml V (k x)) (ml V (k x)) := by simp only [cv_ap,ip_ap,ml_ap,hk]; congr; ext; /-> ⊢ V x✝ * V x✝ * (K (x - x✝) * K (x - x✝)) = V x✝ * K (x - x✝) * (V x✝ * K (x - x✝)) -/ ring
    simp only [c,hW,sq] at b; simp only [ml_ap,sum_ap,SchwartzMap.add_apply,SchwartzMap.smul_apply,smul_eq_mul,d]
    --> b : ∑ x_1, (p x_1) x * (p x_1) x ≤ W x + τ * (ip ((ml V) (k x))) ((ml V) (k x))
    --> ⊢ V x * ∑ i, (p i) x * (p i) x ≤ V x * W x + τ * M * (ip ((ml V) (k x))) ((ml V) (k x))
    linarith [mul_le_mul_of_nonneg_left b (h0 x),mul_le_mul_of_nonneg_left (h1 x) (mul_nonneg hτ (ip_nn (ml V (k x))))]
  --> b : It ((ml V) (∑ i, (ml (p i)) (p i))) ≤ It ((ml V) W + (τ * M) • (cv ((ml V) V)) ((ml K) K))
  have c (f g) : It (cv f g)=It f*It g := by
    simp only [It_ap,cv_ap]; /-> ⊢ ∫ (x : Space) (y : Space), f y * g (x - y) = (∫ (x : Space), f x) * ∫ (x : Space), g x -/ exact integral_convolution (ContinuousLinearMap.mul ℝ ℝ) f.integrable g.integrable
  refine (sum_le_sum fun i _=>a i).trans ?_
  --> ⊢ ∑ i, ((wf V) (p i)) (p i) ≤ (ip V) W + τ * M * ((ip V) V * (ip K) K)
  simpa [c,It_ml,wf_e] using b
lemma proj (e:ℝ) (he:0<e) (u:ℕ→S) (n:ℕ) (f:S) : ∃ y w,f=lin n y u+w∧∀ i<n,HH e (u i) w=0 := by
  induction n generalizing f with
  --> ⊢ ∃ y w, f = lin 0 y u + w ∧ ∀ i < 0, ((HH e) (u i)) w = 0
  | zero => exact ⟨0,f,by simp [lin],by simp⟩
  | succ n ih =>
    --> ih : ∀ (f : S), ∃ y w, f = lin n y u + w ∧ ∀ i < n, ((HH e) (u i)) w = 0
    --> ⊢ ∃ y w, f = lin (n + 1) y u + w ∧ ∀ i < n + 1, ((HH e) (u i)) w = 0
    obtain ⟨y,w,a,b⟩ := ih f; obtain ⟨z,v,c,d⟩ := ih (u n)
    --> y : ℕ → ℝ;  w : S;  a : f = lin n y u + w;  b : ∀ i < n, ((HH e) (u i)) w = 0;  z : ℕ → ℝ;  v : S
    --> c : u n = lin n z u + v;  d : ∀ i < n, ((HH e) (u i)) v = 0
    obtain ⟨t,ht⟩ : ∃ t,HH e v w=t*HH e v v := by
      by_cases h:HH e v v=0
      --> h : ((HH e) v) v = 0
      · have : v=0 := ip_def v (by rw [HH_ap] at h; /-> h : (TT v) v + e * (ip v) v = 0  ⊢ (ip v) v = 0 -/ nlinarith [TT_nn v,ip_nn v])
        simp [this]
      --> h : ¬((HH e) v) v = 0
      · exact ⟨_,(div_mul_cancel₀ _ h).symm⟩
    have o (i) (h:i<n) : HH e (u i) (w-t•v)=0 := by simp [b,d,h]
    refine ⟨fun i=>if i=n then t else y i-t*z i,w-t•v,?_,Nat.forall_lt_succ_right.2 ⟨o,?_⟩⟩
    --> ⊢ f = lin (n + 1) (fun i => if i = n then t else y i - t * z i) u + (w - t • v)
    · rw [lin,sum_range_succ,sum_congr rfl fun i hi=>by rw [if_neg (mem_range.1 hi).ne]]
      --> ⊢ f = ∑ i ∈ range n, (y i - t * z i) • u i + (if n = n then t else y n - t * z n) • u n + (w - t • v)
      simp only [a,c,lin,sub_smul,mul_smul,sum_sub_distrib,←smul_sum,if_true]; /-> ⊢ ∑ i ∈ range n, y i • u i + w = ∑ x ∈ range n, y x • u x - t • ∑ x ∈ range n, z x • u x + t • (∑ i ∈ range n, z i • u i + v) + (w - t • v) -/ module
    --> ⊢ ((HH e) (u n)) (w - t • v) = 0
    · rw [c,map_add,LinearMap.add_apply,lin_l,sum_eq_zero fun i hi=>by rw [o i (mem_range.1 hi),mul_zero]]; /-> ⊢ 0 + ((HH e) v) (w - t • v) = 0 -/ simp [ht]
end
end Z
end

noncomputable section
open MeasureTheory Real Filter Topology
open Finset hiding inf sup
namespace Z
structure BC {X} [TopologicalSpace X] (f:X→ℝ) : Prop where
  c : Continuous f
  b : ∃ C,∀ x,‖f x‖≤C
section
variable {X Y:Type} [TopologicalSpace X] [TopologicalSpace Y] {f g:X→ℝ}
lemma BC.sq (h:BC f) : BC fun x=>f x^2 := by
  obtain ⟨C,k⟩ := h.b; /-> C : ℝ;  k : ∀ (x : X), ‖f x‖ ≤ C -/ exact ⟨h.c.pow 2,C^2,fun x=>by rw [norm_pow]; gcongr; /-> x : X  ⊢ ‖f x‖ ≤ C -/ exact k x⟩
lemma BC.comp (h:BC f) (p:Y→X) (k:Continuous p) : BC fun x=>f (p x) := ⟨h.c.comp k,h.b.imp fun _ h _=>h _⟩
lemma BC.mi [MeasurableSpace X] [BorelSpace X] {μ:Measure X} (h:BC f) (k:Integrable g μ) : Integrable (fun x=>f x*g x) μ :=
  k.bdd_mul h.c.aestronglyMeasurable (ae_of_all _ h.b.choose_spec)
lemma BC.i [MeasurableSpace X] [BorelSpace X] {μ:Measure X} [IsFiniteMeasure μ] (h:BC f) : Integrable f μ := by simpa using h.mi (integrable_const (μ:=μ) 1)
lemma BC.var [MeasurableSpace X] [BorelSpace X] (μ:Measure X) [IsProbabilityMeasure μ] (h:BC f) (c:ℝ) : ∫ x,(f x-c)^2 ∂μ=(∫ x,f x^2 ∂μ)-2*(∫ x,f x ∂μ)*c+c^2 := by
  have a := h.i (μ:=μ); have b := h.sq.i (μ:=μ)
  --> a : Integrable f μ;  b : Integrable (fun x => f x ^ 2) μ
  simp only [sub_sq]; rw [integral_add,integral_sub,integral_mul_const,integral_const_mul]; /-> ⊢ ∫ (a : X), f a ^ 2 ∂μ - (2 * ∫ (a : X), f a ∂μ) * c + ∫ (a : X), c ^ 2 ∂μ = … -/ simp
  --> ⊢ Integrable (fun a => f a ^ 2) μ
  all_goals fun_prop
end
lemma sbc (f:S) : BC f := ⟨f.continuous,sbd f⟩
lemma poin0 {a:ℝ} (ha:0<a) {f d:ℝ→ℝ} (hf:BC f) (hd:BC d) (h:∀ x,HasDerivAt f (d x) x) (h0:f 0=0) : 2*a*∫ x,f x^2*exp (-a*x^2)≤∫ x,d x^2*exp (-a*x^2) := by
  have i1 := (hf.sq.mi (integrable_exp_neg_mul_sq ha)).const_mul (2*a)
  --> i1 : Integrable (fun x => 2 * a * (f x ^ 2 * rexp (-a * x ^ 2))) volume
  have i2 := hd.sq.mi (integrable_exp_neg_mul_sq ha)
  --> i2 : Integrable (fun x => d x ^ 2 * rexp (-a * x ^ 2)) volume
  rw [←sub_nonneg,←integral_const_mul,←integral_sub i2 i1]
  --> ⊢ 0 ≤ ∫ (a_1 : ℝ), d a_1 ^ 2 * rexp (-a * a_1 ^ 2) - 2 * a * (f a_1 ^ 2 * rexp (-a * a_1 ^ 2)) ∂volume
  let k x := f x^2*exp (-a*x^2)/x
  have kc : Continuous k := by
    have : Continuous (dslope f 0) := continuousOn_univ.1 ((continuousOn_dslope univ_mem).2 ⟨hf.c.continuousOn,(h 0).differentiableAt⟩)
    have c := hf.c
    --> c : Continuous f
    refine Continuous.congr (f:=fun x=>dslope f 0 x*f x*exp (-a*x^2)) (by fun_prop) fun x=>?_
    --> x : ℝ  ⊢ dslope f 0 x * f x * rexp (-a * x ^ 2) = k x
    by_cases z:x=0
    --> z : x = 0
    · simp [k,z,h0]
    --> z : ¬x = 0
    · simp [k,dslope_of_ne _ z,slope,h0]; /-> ⊢ x⁻¹ * f x * f x * rexp (-(a * x ^ 2)) = f x ^ 2 * rexp (-(a * x ^ 2)) / x -/ ring
  have ke (s t:ℝ) (l:s≤t) (z:∀ x∈Set.Ioo s t,x≠0) : k t-k s≤∫ x in s..t,d x^2*exp (-a*x^2)-2*a*(f x^2*exp (-a*x^2)) := by
    refine intervalIntegral.sub_le_integral_of_hasDeriv_right_of_le l kc.continuousOn (fun x hx=>((((h x).fun_pow 2).fun_mul ((hasDerivAt_pow 2 x).const_mul (-a)).exp).fun_div (hasDerivAt_id' x) (z x hx)).hasDerivWithinAt) (i2.sub i1).integrableOn fun x hx=>?_
    --> x : ℝ;  hx : x ∈ Set.Ioo s t
    --> ⊢ ((↑2 * f x ^ (2 - 1) * d x * rexp (-a * x ^ 2) + f x ^ 2 * (rexp (-a * x ^ 2) * (-a * (↑2 * x ^ (2 - 1))))) * x - f x ^ 2 * rexp (-a * x ^ 2) * 1) / x ^ 2 ≤ …
    have := z x hx
    --> this : x ≠ 0
    rw [div_le_iff₀ (by positivity)]; have := mul_nonneg (sq_nonneg (d x*x-f x)) (exp_pos (-a*x^2)).le
    --> this : 0 ≤ (d x * x - f x) ^ 2 * rexp (-a * x ^ 2)
    --> ⊢ … - f x ^ 2 * rexp (-a * x ^ 2) * 1 ≤ (d x ^ 2 * rexp (-a * x ^ 2) - …) * x ^ 2
    generalize exp _=E at *; norm_num; /-> E : ℝ;  this : 0 ≤ (d x * x - f x) ^ 2 * E  ⊢ (2 * f x * d x * E + -(f x ^ 2 * (E * (a * (2 * x))))) * x ≤ (d x ^ 2 * E - 2 * a * (f x ^ 2 * E)) * x ^ 2 + f x ^ 2 * E -/ linarith
  refine ge_of_tendsto (intervalIntegral_tendsto_integral (i2.sub i1) tendsto_neg_atTop_atBot tendsto_id) ((eventually_ge_atTop 0).mono fun r hr=>?_)
  --> r : ℝ;  hr : 0 ≤ r
  --> ⊢ 0 ≤ ∫ (x : ℝ) in -r..id r, d x ^ 2 * rexp (-a * x ^ 2) - 2 * a * (f x ^ 2 * rexp (-a * x ^ 2))
  refine le_of_le_of_eq ?_ (intervalIntegral.integral_add_adjacent_intervals (b:=0) (i2.sub i1).intervalIntegrable (i2.sub i1).intervalIntegrable)
  --> ⊢ 0 ≤ (∫ (x : ℝ) in -r..0, …) + ∫ (x : ℝ) in 0..id r, d x ^ 2 * rexp (-a * x ^ 2) - 2 * a * (f x ^ 2 * rexp (-a * x ^ 2))
  refine le_trans ?_ (add_le_add (ke (-r) 0 (by linarith) fun x h=>h.2.ne) (ke 0 r hr fun x h=>h.1.ne'))
  --> ⊢ 0 ≤ k 0 - k (-r) + (k r - k 0)
  have : 0≤k r := by positivity
  have : k (-r)≤0 := div_nonpos_of_nonneg_of_nonpos (by positivity) (by linarith)
  linarith
lemma fubE {X Y Z:Type} [MeasurableSpace X] [MeasurableSpace Y] [MeasurableSpace Z] {μ:Measure X} {ν:Measure Y} [SFinite μ] [SFinite ν] {ρ:Measure Z} {e:X×Y≃ᵐZ} (h:MeasurePreserving e (μ.prod ν) ρ) (f:Z→ℝ) : (Integrable (fun p=>f (e p)) (μ.prod ν)↔Integrable f ρ)∧∫ z,f z ∂ρ=∫ p,f (e p) ∂μ.prod ν :=
  ⟨h.integrable_comp_emb e.measurableEmbedding,(h.integral_comp' f).symm⟩
abbrev ins {X:Type} {n} (i:Fin (n+1)) (y:X) (z:Fin n→X) : Fin (n+1)→X := i.insertNth y z
lemma fubP {X:Type} [MeasurableSpace X] (μ:Measure X) [SigmaFinite μ] {n} (i:Fin (n+1)) (f:(Fin (n+1)→X)→ℝ) : (Integrable (fun p=>f (ins i p.1 p.2)) (μ.prod (.pi fun _=>μ))↔Integrable f (.pi fun _=>μ))∧∫ z,f z ∂(.pi fun _=>μ)=∫ p,f (ins i p.1 p.2) ∂μ.prod (.pi fun _=>μ) :=
  fubE (measurePreserving_piFinSuccAbove (fun _=>μ) i).symm f
lemma poinN (μ:Measure ℝ) [IsProbabilityMeasure μ] (c:ℝ) (hc:0≤c) (H:∀ f d:ℝ→ℝ,BC f→BC d→(∀ x,HasDerivAt f (d x) x)→∫ x,f x^2 ∂μ≤(∫ x,f x ∂μ)^2+c*∫ x,d x^2 ∂μ) (n) (f:(Fin n→ℝ)→ℝ) (d:Fin n→(Fin n→ℝ)→ℝ) (hf:BC f) (hd:∀ k,BC (d k)) (h:∀ k x t,HasDerivAt (fun t=>f (Function.update x k t)) (d k (Function.update x k t)) t) :
    ∫ x,f x^2 ∂(.pi fun _=>μ)≤(∫ x,f x ∂(.pi fun _=>μ))^2+c*∑ k,∫ x,d k x^2 ∂(.pi fun _=>μ) := by
  induction n with
  --> f : (Fin 0 → ℝ) → ℝ;  d : Fin 0 → (Fin 0 → ℝ) → ℝ;  hd : ∀ (k : Fin 0), BC (d k)
  --> h : ∀ (k : Fin 0) (x : Fin 0 → ℝ) (t : ℝ), …
  --> ⊢ (∫ (x : Fin 0 → ℝ), f x ^ 2 ∂Measure.pi fun x => μ) ≤ (∫ (x : Fin 0 → ℝ), f x ∂Measure.pi fun x => μ) ^ 2 + c * ∑ k, ∫ (x : Fin 0 → ℝ), d k x ^ 2 ∂Measure.pi fun x => μ
  | zero => simp [integral_unique]
  | succ n ih =>
    --> ih : ∀ (f : (Fin n → ℝ) → ℝ) (d : Fin n → (Fin n → ℝ) → ℝ), BC f → (∀ (k : Fin n), BC (d k)) → (∀ (k : Fin n) (x : Fin n → ℝ) (t : ℝ), HasDerivAt (fun t => f (Function.update x k t)) (d k (Function.update x k t)) t) → (∫ (x : Fin n → ℝ), f x ^ 2 ∂Measure.pi fun x => μ) ≤ (∫ (x : Fin n → ℝ), f x ∂Measure.pi fun x => μ) ^ 2 + c * ∑ k, ∫ (x : Fin n → ℝ), d k x ^ 2 ∂Measure.pi fun x => μ
    --> f : (Fin (n + 1) → ℝ) → ℝ;  d : Fin (n + 1) → (Fin (n + 1) → ℝ) → ℝ
    --> hd : ∀ (k : Fin (n + 1)), BC (d k);  h : ∀ (k : Fin (n + 1)) (x : Fin (n + 1) → ℝ) (t : ℝ), …
    --> ⊢ (∫ (x : Fin (n + 1) → ℝ), f x ^ 2 ∂Measure.pi fun x => μ) ≤ (∫ (x : Fin (n + 1) → ℝ), f x ∂Measure.pi fun x => μ) ^ 2 + c * ∑ k, ∫ (x : Fin (n + 1) → ℝ), d k x ^ 2 ∂Measure.pi fun x => μ
    let ν : Measure (Fin n→ℝ) := .pi fun _=>μ
    let m (f:(Fin (n+1)→ℝ)→ℝ) (t:ℝ) := ∫ z,f (Fin.cons t z) ∂ν
    have sl {f:(Fin (n+1)→ℝ)→ℝ} (h:BC f) (t:ℝ) := h.comp (fun z:Fin n→ℝ=>Fin.cons t z) (by fun_prop)
    --> sl : ∀ {f : (Fin (n + 1) → ℝ) → ℝ}, BC f → ∀ (t : ℝ), BC fun x => f (Fin.cons t x)
    have mb {f} (h:BC f) : BC (m f) := by
      obtain ⟨C,k⟩ := h.b
      --> C : ℝ;  k : ∀ (x : Fin (n + 1) → ℝ), ‖f x‖ ≤ C
      exact ⟨continuous_of_dominated (fun t=>(sl h t).i.1) (fun t=>ae_of_all _ fun _=>k _) (integrable_const C) (ae_of_all _ fun z=>h.c.comp (by fun_prop)),C,fun t=>by simpa using norm_integral_le_of_norm_le_const (ae_of_all ν fun z=>k (Fin.cons t z))⟩
    have fu {f} (h:BC f) : ∫ x,f x ∂(.pi fun _=>μ)=∫ t,m f t ∂μ := by
      rw [(fubP μ 0 f).2,integral_prod _ ((fubP μ 0 f).1.2 h.i)]; /-> ⊢ ∫ (x : ℝ), ∫ (y : Fin n → ℝ), f (ins 0 (x, y).1 (x, y).2) ∂Measure.pi fun x => μ ∂μ = ∫ (t : ℝ), m f t ∂μ -/ simp [m,ν,ins]
    --> fu : ∀ {f : (Fin (n + 1) → ℝ) → ℝ}, BC f → (∫ (x : Fin (n + 1) → ℝ), f x ∂Measure.pi fun x => μ) = ∫ (t : ℝ), m f t ∂μ
    obtain ⟨C,k⟩ := (hd 0).b
    --> C : ℝ;  k : ∀ (x : Fin (n + 1) → ℝ), ‖d 0 x‖ ≤ C
    have a := H _ _ (mb hf) (mb (hd 0)) fun t=>(hasDerivAt_integral_of_dominated_loc_of_deriv_le (μ:=ν) (F':=fun t z=>d 0 (Fin.cons t z)) univ_mem (.of_forall fun t=>(sl hf t).i.1) (sl hf t).i (sl (hd 0) t).i.1 (ae_of_all _ fun _ _ _=>k _) (integrable_const C) (ae_of_all _ fun z t _=>by simpa using h 0 (Fin.cons 0 z) t)).2
    --> a : ∫ (x : ℝ), m f x ^ 2 ∂μ ≤ (∫ (x : ℝ), m f x ∂μ) ^ 2 + c * ∫ (x : ℝ), m (d 0) x ^ 2 ∂μ
    have b : ∫ t,m (d 0) t^2 ∂μ≤∫ t,m (fun x=>d 0 x^2) t ∂μ := integral_mono (mb (hd 0)).sq.i (mb (hd 0).sq).i fun t=>by
      --> t : ℝ  ⊢ m (d 0) t ^ 2 ≤ m (fun x => d 0 x ^ 2) t
      have := (integral_nonneg fun _=>sq_nonneg _).trans_eq ((sl (hd 0) t).var ν (m (d 0) t))
      --> this : 0 ≤ ∫ (x : Fin n → ℝ), d 0 (Fin.cons t x) ^ 2 ∂ν - (2 * ∫ (x : Fin n → ℝ), d 0 (Fin.cons t x) ∂ν) * m (d 0) t + m (d 0) t ^ 2
      simp only [m] at this ⊢; /-> this : 0 ≤ … - … * ∫ (x : Fin n → ℝ), d 0 (Fin.cons t x) ∂ν + (∫ (x : Fin n → ℝ), d 0 (Fin.cons t x) ∂ν) ^ 2  ⊢ (∫ (z : Fin n → ℝ), d 0 (Fin.cons t z) ∂ν) ^ 2 ≤ ∫ (z : Fin n → ℝ), d 0 (Fin.cons t z) ^ 2 ∂ν -/ linarith
    have j (k:Fin n) := (mb (hd k.succ).sq).i (μ:=μ)
    --> j : ∀ (k : Fin n), Integrable (m fun x => d k.succ x ^ 2) μ
    have J := (integrable_finset_sum univ fun k _=>j k).const_mul c
    --> J : Integrable (fun x => c * ∑ i, m (fun x => d i.succ x ^ 2) x) μ
    have e := integral_mono (mb hf.sq).i ((mb hf).sq.i.add J) fun t=>ih _ _ (sl hf t) (fun k=>sl (hd k.succ) t) fun k x s=>by simpa only [Fin.cons_update] using h k.succ (Fin.cons t x) s
    --> e : ∫ (x : ℝ), m (fun x => f x ^ 2) x ∂μ ≤ ∫ (x : ℝ), ((fun x => m f x ^ 2) + fun x => c * ∑ i, m (fun x => d i.succ x ^ 2) x) x ∂μ
    rw [integral_add' (mb hf).sq.i J,integral_const_mul,integral_finset_sum _ fun k _=>j k] at e
    --> e : … ≤ ∫ (a : ℝ), m f a ^ 2 ∂μ + c * ∑ i, ∫ (a : ℝ), m (fun x => d i.succ x ^ 2) a ∂μ
    simp only [fu hf,fu hf.sq,fu (hd _).sq,Fin.sum_univ_succ]; /-> ⊢ ∫ (t : ℝ), m (fun x => f x ^ 2) t ∂μ ≤ (∫ (t : ℝ), m f t ∂μ) ^ 2 + c * (∫ (t : ℝ), m (fun x => d 0 x ^ 2) t ∂μ + ∑ i, ∫ (t : ℝ), m (fun x => d i.succ x ^ 2) t ∂μ) -/ linarith [mul_le_mul_of_nonneg_left b hc]
lemma poin {a} (ha:0<a) (A) (f:S) : wf (ga a A) f f≤p3 (a/π)*ip (ga a A) f^2+1/(2*a)*∑ k,wf (ga a A) (dd k f) (dd k f) := by
  let v : NNReal := ⟨1/(2*a),by positivity⟩
  have vv : (v:ℝ)=1/(2*a) := rfl
  have v0 : v≠0 := NNReal.coe_ne_zero.1 (by rw [vv]; /-> ⊢ 1 / (2 * a) ≠ 0 -/ positivity)
  let μ := ProbabilityTheory.gaussianReal 0 v
  have I (f:ℝ→ℝ) : ∫ x,f x ∂μ=√(a/π)*∫ x,f x*exp (-a*x^2) := by
    rw [ProbabilityTheory.integral_gaussianReal_eq_integral_smul v0,←integral_const_mul]; congr; ext x
    --> x : ℝ  ⊢ ProbabilityTheory.gaussianPDFReal 0 v x • f x = √(a / π) * (f x * rexp (-a * x ^ 2))
    rw [ProbabilityTheory.gaussianPDFReal,vv,←sqrt_inv,smul_eq_mul,mul_assoc _ _ (f x),mul_comm (f x)]; congr 3 <;> field_simp; /-> ⊢ -(x - 0) ^ 2 = -x ^ 2 -/ ring
  have s0 : 0<√(a/π) := by positivity
  have P := poinN μ (1/(2*a)) (by positivity) (fun f d hf hd h=>by
    --> f d : ℝ → ℝ;  hf : BC f;  hd : BC d;  h : ∀ (x : ℝ), HasDerivAt f (d x) x
    --> ⊢ ∫ (x : ℝ), f x ^ 2 ∂μ ≤ (∫ (x : ℝ), f x ∂μ) ^ 2 + 1 / (2 * a) * ∫ (x : ℝ), d x ^ 2 ∂μ
    obtain ⟨C,k⟩ := hf.b
    --> C : ℝ;  k : ∀ (x : ℝ), ‖f x‖ ≤ C
    have p := poin0 ha (f:=fun x=>f x-f 0) ⟨hf.c.sub continuous_const,C+C,fun x=>norm_sub_le_of_le (k _) (k _)⟩ hd (fun x=>(h x).sub_const _) (by simp)
    --> p : 2 * a * ∫ (x : ℝ), (f x - f 0) ^ 2 * rexp (-a * x ^ 2) ≤ ∫ (x : ℝ), d x ^ 2 * rexp (-a * x ^ 2)
    have q : ∫ x,(f x-f 0)^2 ∂μ≤1/(2*a)*∫ x,d x^2 ∂μ := by rw [I,I]; grw [←p]; apply le_of_eq; /-> ⊢ √(a / π) * ∫ (x : ℝ), (f x - f 0) ^ 2 * rexp (-a * x ^ 2) = 1 / (2 * a) * (√(a / π) * (2 * a * ∫ (x : ℝ), (f x - f 0) ^ 2 * rexp (-a * x ^ 2))) -/ field_simp
    rw [hf.var μ] at q; linarith [sq_nonneg (f 0-∫ x,f x ∂μ)]) 3 _ _ ((sbc f).comp (fun x=>WithLp.toLp 2 x+A) (by fun_prop)) (fun k=>(sbc (dd k f)).comp (fun x=>WithLp.toLp 2 x+A) (by fun_prop)) fun k x t=>by
      --> k : Fin 3;  x : Fin 3 → ℝ;  t : ℝ
      --> ⊢ HasDerivAt (fun t => f (WithLp.toLp 2 (Function.update x k t) + A)) (((dd k) f) (WithLp.toLp 2 (Function.update x k t) + A)) t
      have e (t:ℝ) : WithLp.toLp 2 (Function.update x k t)+A=(WithLp.toLp 2 x+A-x k•ek k)+t•ek k := by
        ext j; /-> j : Fin 3  ⊢ (WithLp.toLp 2 (Function.update x k t) + A).ofLp j = (WithLp.toLp 2 x + A - x k • ek k + t • ek k).ofLp j -/ by_cases h:j=k <;> simp [h,add_comm]
      simp only [e]; /-> ⊢ HasDerivAt (fun t => f (WithLp.toLp 2 x + A - x k • ek k + t • ek k)) (((dd k) f) (WithLp.toLp 2 x + A - x k • ek k + t • ek k)) t -/ exact dd_line ..
  --> P : (∫ (x : Fin 3 → ℝ), f (WithLp.toLp 2 x + A) ^ 2 ∂Measure.pi fun x => μ) ≤ (∫ (x : Fin 3 → ℝ), f (WithLp.toLp 2 x + A) ∂Measure.pi fun x => μ) ^ 2 + 1 / (2 * a) * ∑ k, ∫ (x : Fin 3 → ℝ), ((dd k) f) (WithLp.toLp 2 x + A) ^ 2 ∂Measure.pi fun x => μ
  let w (x:ℝ) := √(a/π)*exp (-a*x^2)
  have wi : Integrable w := (integrable_exp_neg_mul_sq ha).const_mul _
  have E : Measure.pi (fun _:Fin 3=>μ)=volume.withDensity fun x=>ENNReal.ofReal (∏ i,w (x i)) := Measure.pi_eq fun s hs=>by
    --> s : Fin 3 → Set ℝ;  hs : ∀ (i : Fin 3), MeasurableSet (s i)
    --> ⊢ (volume.withDensity fun x => ENNReal.ofReal (∏ i, w (x i))) (Set.univ.pi s) = ∏ i, μ (s i)
    rw [withDensity_apply _ (.univ_pi hs),volume_pi,Measure.restrict_pi_pi,←ofReal_integral_eq_lintegral_ofReal (.fintype_prod fun _=>wi.restrict) (ae_of_all _ fun x=>by positivity),integral_fintype_prod_eq_prod,ENNReal.ofReal_prod_of_nonneg fun _ _=>by positivity]
    --> ⊢ ∏ i, ENNReal.ofReal (∫ (x : ℝ) in s i, w x) = ∏ i, μ (s i)
    refine prod_congr rfl fun i _=>?_
    --> i : Fin 3;  x✝ : i ∈ univ  ⊢ ENNReal.ofReal (∫ (x : ℝ) in s i, w x) = μ (s i)
    rw [←ofReal_measureReal,←integral_indicator_one (hs i),I,←integral_const_mul,←integral_indicator (hs i)]; congr; ext x; /-> x : ℝ  ⊢ (s i).indicator w x = √(a / π) * ((s i).indicator 1 x * rexp (-a * x ^ 2)) -/ by_cases h:x∈s i <;> simp [h,w]
  --> E : (Measure.pi fun x => μ) = volume.withDensity fun x => ENNReal.ofReal (∏ i, w (x i))
  have J (f:S) : ∫ x,f (WithLp.toLp 2 x+A) ∂(.pi fun _=>μ)=p3 (a/π)*ip (ga a A) f := by
    rw [E,integral_withDensity_eq_integral_toReal_smul (by fun_prop) (by simp),ip_ap,←integral_const_mul,←integral_add_right_eq_self _ A,←(PiLp.volume_preserving_toLp (Fin 3)).integral_comp (MeasurableEquiv.toLp 2 _).measurableEmbedding]
    --> ⊢ ∫ (x : Fin 3 → ℝ), (ENNReal.ofReal (∏ i, w (x i))).toReal • f (WithLp.toLp 2 x + A) ∂volume = ∫ (x : Fin 3 → ℝ), p3 (a / π) * ((ga a A) (WithLp.toLp 2 x + A) * f (WithLp.toLp 2 x + A)) ∂volume
    congr; ext x; rw [ENNReal.toReal_ofReal (by positivity),show p3 (a/π)=√(a/π)^2*√(a/π) by rw [sq_sqrt (by positivity)]; /-> x : Fin 3 → ℝ  ⊢ p3 (a / π) = a / π * √(a / π) -/ rfl]
    --> x : Fin 3 → ℝ  ⊢ (∏ i, w (x i)) • f (WithLp.toLp 2 x + A) = √(a / π) ^ 2 * √(a / π) * …
    simp only [w,Fin.prod_univ_three,ga_ap ha,ds,PiLp.add_apply,add_sub_cancel_right,mul_add,exp_add,smul_eq_mul]; /-> ⊢ √(a / π) * rexp (-a * x 0 ^ 2) * (√(a / π) * rexp (-a * x 1 ^ 2)) * (√(a / π) * rexp (-a * x 2 ^ 2)) * f (WithLp.toLp 2 x + A) = √(a / π) ^ 2 * √(a / π) * (rexp (-a * x 0 ^ 2) * rexp (-a * x 1 ^ 2) * rexp (-a * x 2 ^ 2) * f (WithLp.toLp 2 x + A)) -/ ring
  --> J : ∀ (f : S), (∫ (x : Fin 3 → ℝ), f (WithLp.toLp 2 x + A) ∂Measure.pi fun x => μ) = p3 (a / π) * (ip (ga a A)) f
  have K (f:S) := J (ml f f)
  --> K : ∀ (f : S), (∫ (x : Fin 3 → ℝ), ((ml f) f) (WithLp.toLp 2 x + A) ∂Measure.pi fun x => μ) = p3 (a / π) * (ip (ga a A)) ((ml f) f)
  simp only [ml_ap,←sq,←wf_e] at K
  --> K : ∀ (f : S), (∫ (x : Fin 3 → ℝ), f (WithLp.toLp 2 x + A) ^ 2 ∂Measure.pi fun x => μ) = p3 (a / π) * ((wf (ga a A)) f) f
  simp only [K,J,←mul_sum] at P
  --> P : p3 (a / π) * ((wf (ga a A)) f) f ≤ (p3 (a / π) * (ip (ga a A)) f) ^ 2 + 1 / (2 * a) * (p3 (a / π) * ∑ i, ((wf (ga a A)) ((dd i) f)) ((dd i) f))
  exact le_of_mul_le_mul_left (a:=p3 (a/π)) (by linarith) (by unfold p3; /-> ⊢ 0 < a / π * √(a / π) -/ positivity)
lemma hardy0 (A) (f:S) {e:ℝ} (he:0<e) : ∫ x,1/(ds x A+e)*ml f f x≤8*TT f f := by
  have p (x) : 0<ds x A+e := by linarith [ds_nn x A]
  have dc : Continuous fun x=>ds x A+e := by unfold ds; /-> ⊢ Continuous fun x => (x.ofLp 0 - A.ofLp 0) ^ 2 + (x.ofLp 1 - A.ofLp 1) ^ 2 + (x.ofLp 2 - A.ofLp 2) ^ 2 + e -/ fun_prop
  have b0 : BC fun x=>1/(ds x A+e) := ⟨continuous_const.div dc fun x=>(p x).ne',1/e,fun x=>by have := p x; rw [norm_of_nonneg (by positivity)]; gcongr; /-> x : Space;  this : 0 < ds x A + e  ⊢ e ≤ ds x A + e -/ linarith [ds_nn x A]⟩
  let h (k) (x:Space) := (x k-A k)/(ds x A+e)
  have b1 (k) : BC (h k) := ⟨Continuous.div (by fun_prop) dc fun x=>(p x).ne',√(1/e),fun x=>abs_le_sqrt (by
    --> k : Fin 3;  x : Space  ⊢ h k x ^ 2 ≤ 1 / e
    have : (x k-A k)^2≤ds x A := by have := single_le_sum (f:=fun k=>(x k-A k)^2) (fun _ _=>sq_nonneg _) (mem_univ k); /-> this : (x.ofLp k - A.ofLp k) ^ 2 ≤ ∑ x_1, (x.ofLp x_1 - A.ofLp x_1) ^ 2 -/ rwa [Fin.sum_univ_three] at this
    rw [div_pow,div_le_div_iff₀ (pow_pos (p x) 2) he]; /-> ⊢ (x.ofLp k - A.ofLp k) ^ 2 * e ≤ 1 * (ds x A + e) ^ 2 -/ nlinarith [ds_nn x A])⟩
  let d k x := 1/(ds x A+e)-2*h k x^2
  have i1 (k) : Integrable fun x=>d k x*ml f f x := by
    simp only [d,sub_mul,mul_assoc]; /-> ⊢ Integrable (fun x => 1 / (ds x A + e) * ((ml f) f) x - 2 * (h k x ^ 2 * ((ml f) f) x)) volume -/ exact (b0.mi (ml f f).integrable).sub (((b1 k).sq.mi (ml f f).integrable).const_mul 2)
  let F k x := d k x*ml f f x*2-h k x^2*ml f f x
  have i2 (k) := (b1 k).sq.mi (μ:=volume) (ml f f).integrable
  --> i2 : ∀ (k : Fin 3), Integrable (fun x => h k x ^ 2 * ((ml f) f) x) volume
  have K (k) : ∫ x,F k x≤4*ip (dd k f) (dd k f) := by
    have i3 := (b1 k).mi (μ:=volume) (dd k (ml f f)).integrable
    --> i3 : Integrable (fun x => h k x * ((dd k) ((ml f) f)) x) volume
    have a := integral_bilinear_hasLineDerivAt_right_eq_neg_left_of_integrable (B:=ContinuousLinearMap.mul ℝ ℝ) (v:=ek k) (f:=h k) (f':=d k) (g:=ml f f) (g':=dd k (ml f f)) (i1 k) i3 ((b1 k).mi (ml f f).integrable)
      (fun x _=>(((co_line x k).sub_const (A k)).fun_div ((ds_line x A k).add_const e) (p _).ne').congr_deriv (by have := p x; simp [d,h]; field_simp)) (fun x _=>(dd_line k (ml f f) x 0).congr_deriv (by simp))
    --> a : ∫ (x : Space), ((ContinuousLinearMap.mul ℝ ℝ) (h k x)) (((dd k) ((ml f) f)) x) ∂volume = -∫ (x : Space), ((ContinuousLinearMap.mul ℝ ℝ) (d k x)) (((ml f) f) x) ∂volume
    have i4 := ((ml (dd k f) (dd k f)).integrable (μ:=volume)).const_mul 4
    --> i4 : Integrable (fun x => 4 * ((ml ((dd k) f)) ((dd k) f)) x) volume
    have b := integral_mono (i3.const_mul (-2)) (i4.add (i2 k)) fun x=>by
      --> x : Space
      --> ⊢ -2 * (h k x * ((dd k) ((ml f) f)) x) ≤ ((fun x => 4 * ((ml ((dd k) f)) ((dd k) f)) x) + fun x => h k x ^ 2 * ((ml f) f) x) x
      have := dd_of (f:=ml f f) ((dd_line k f x 0).mul (dd_line k f x 0))
      --> this : ((dd k) ((ml f) f)) x = ((dd k) f) (x + 0 • ek k) * f (x + 0 • ek k) + f (x + 0 • ek k) * ((dd k) f) (x + 0 • ek k)
      simp [this]; /-> ⊢ -(2 * (h k x * (((dd k) f) x * f x + f x * ((dd k) f) x))) ≤ 4 * (((dd k) f) x * ((dd k) f) x) + h k x ^ 2 * (f x * f x) -/ linarith [sq_nonneg (2*dd k f x+h k x*f x)]
    --> b : ∫ (x : Space), -2 * (h k x * ((dd k) ((ml f) f)) x) ≤ ∫ (x : Space), ((fun x => 4 * ((ml ((dd k) f)) ((dd k) f)) x) + fun x => h k x ^ 2 * ((ml f) f) x) x
    rw [integral_add' i4 (i2 k),integral_const_mul,integral_const_mul,←It_ap,It_ml] at b
    --> b : -2 * ∫ (a : Space), h k a * ((dd k) ((ml f) f)) a ≤ 4 * (ip ((dd k) f)) ((dd k) f) + ∫ (a : Space), h k a ^ 2 * ((ml f) f) a
    rw [integral_sub ((i1 k).mul_const 2) (i2 k),integral_mul_const]; simp only [ContinuousLinearMap.mul_apply'] at a; /-> a : ∫ (x : Space), h k x * ((dd k) ((ml f) f)) x ∂volume = -∫ (x : Space), d k x * ((ml f) f) x ∂volume  ⊢ (∫ (a : Space), d k a * ((ml f) f) a) * 2 - ∫ (a : Space), h k a ^ 2 * ((ml f) f) a ≤ 4 * (ip ((dd k) f)) ((dd k) f) -/ linarith
  have iF (k) (_:k∈univ) : Integrable (F k) := ((i1 k).mul_const 2).sub (i2 k)
  refine (integral_mono (b0.mi (ml f f).integrable) (integrable_finset_sum _ iF) fun x=>?_).trans ?_
  --> x : Space  ⊢ 1 / (ds x A + e) * ((ml f) f) x ≤ ∑ i, F i x
  · have := p x
    --> this : 0 < ds x A + e
    have : ∑ k,F k x=1/(ds x A+e)*ml f f x+5*e*f x^2/(ds x A+e)^2 := by simp only [Fin.sum_univ_three,F,d,h,ml_ap]; field_simp; unfold ds; ring
    simp only [this]; /-> ⊢ 1 / (ds x A + e) * ((ml f) f) x ≤ 1 / (ds x A + e) * ((ml f) f) x + 5 * e * f x ^ 2 / (ds x A + e) ^ 2 -/ exact le_add_of_nonneg_right (by positivity)
  --> ⊢ ∫ (x : Space), ∑ i, F i x ∂volume ≤ 8 * (TT f) f
  · rw [integral_finset_sum _ iF]; simp only [TT_ap,Fin.sum_univ_three]; /-> ⊢ ((∫ (a : Space), F 0 a) + ∫ (a : Space), F 1 a) + ∫ (a : Space), F 2 a ≤ 8 * (1 / 2 * ((ip ((dd 0) f)) ((dd 0) f) + (ip ((dd 1) f)) ((dd 1) f) + (ip ((dd 2) f)) ((dd 2) f))) -/ linarith [K 0,K 1,K 2]
lemma sing (n:ℕ) (hn:n<3) (f:S) : ∃ C,∀ A,Integrable (fun x=>1/‖x-A‖^n*f x)∧∫ x,‖1/‖x-A‖^n*f x‖≤C := by
  obtain ⟨M,hM⟩ := sbd f
  --> M : ℝ;  hM : ∀ (x : Space), ‖f x‖ ≤ M
  let k := (Metric.ball (0:Space) 1).indicator fun x=>1/‖x‖^n*M
  have ik : Integrable k := (integrable_indicator_iff measurableSet_ball).2 <| integrableOn_ball_of_norm_le_rpow (C:=|M|) (α:=n) (by simp) (by simpa) (ae_of_all _ fun x=>by simp [mul_comm]) (Measurable.aestronglyMeasurable (by fun_prop))
  refine ⟨(∫ x,k x)+∫ x,‖f x‖,fun A=>?_⟩
  --> A : Space  ⊢ … ∧ … ≤ (∫ (x : Space), k x) + ∫ (x : Space), ‖f x‖
  have b (x) : ‖1/‖x-A‖^n*f x‖≤k (x-A)+‖f x‖ := by
    rw [norm_mul,norm_of_nonneg (by positivity)]; simp only [k,Set.indicator,mem_ball_zero_iff]; split_ifs with h
    --> h : ‖x - A‖ < 1  ⊢ 1 / ‖x - A‖ ^ n * ‖f x‖ ≤ 1 / ‖x - A‖ ^ n * M + ‖f x‖
    · exact le_add_of_le_of_nonneg (by gcongr; exact hM x) (norm_nonneg _)
    --> h : ¬‖x - A‖ < 1  ⊢ 1 / ‖x - A‖ ^ n * ‖f x‖ ≤ 0 + ‖f x‖
    · rw [zero_add]; /-> ⊢ 1 / ‖x - A‖ ^ n * ‖f x‖ ≤ ‖f x‖ -/ exact mul_le_of_le_one_left (norm_nonneg _) (div_le_one_of_le₀ (one_le_pow₀ (not_lt.1 h)) (by positivity))
  have j := (ik.comp_sub_right A).add f.integrable.norm
  --> j : Integrable ((fun t => k (t - A)) + fun a => ‖f a‖) volume
  have i := j.mono' (Measurable.aestronglyMeasurable (by have := f.continuous; fun_prop)) (ae_of_all _ b)
  --> i : Integrable (fun a => 1 / ‖a - A‖ ^ n * f a) volume
  refine ⟨i,(integral_mono i.norm j b).trans ?_⟩
  --> ⊢ ∫ (x : Space), ((fun t => k (t - A)) + fun a => ‖f a‖) x ≤ (∫ (x : Space), k x) + ∫ (x : Space), ‖f x‖
  rw [integral_add' (ik.comp_sub_right A) f.integrable.norm,integral_sub_right_eq_self]
lemma sing1 (f:S) (A) : Integrable fun x=>1/‖x-A‖*f x := by simpa using ((sing 1 (by simp) f).choose_spec A).1
lemma sing2 (f:S) (A) : Integrable fun x=>1/‖x-A‖^2*f x := ((sing 2 (by simp) f).choose_spec A).1
lemma hardy (A) (f:S) : ∫ x,1/‖x-A‖^2*ml f f x≤8*TT f f := by
  have z : ∀ᵐ x:Space,0<‖x-A‖ := (volume.ae_ne A).mono fun x h=>by simpa [sub_eq_zero]
  refine le_of_tendsto (tendsto_integral_of_dominated_convergence (F:=fun (n:ℕ) x=>1/(‖x-A‖^2+1/(n+1))*ml f f x) _ (fun n=>Measurable.aestronglyMeasurable (by have := (ml f f).continuous; fun_prop)) (sing2 (ml f f) A) (fun n=>z.mono fun x h=>?_) (z.mono fun x h=>?_)) (.of_forall fun n=>by simpa only [ds_n] using hardy0 A f (e:=1/(n+1)) (by positivity))
  --> n : ℕ;  x : Space;  h : 0 < ‖x - A‖
  --> ⊢ ‖1 / (‖x - A‖ ^ 2 + 1 / (↑n + 1)) * ((ml f) f) x‖ ≤ 1 / ‖x - A‖ ^ 2 * ((ml f) f) x
  · simp only [ml_ap,←sq]; rw [norm_of_nonneg (by positivity)]; gcongr; /-> ⊢ ‖x - A‖ ^ 2 ≤ ‖x - A‖ ^ 2 + 1 / (↑n + 1) -/ exact le_add_of_nonneg_right (by positivity)
  --> x : Space;  h : 0 < ‖x - A‖
  --> ⊢ Tendsto (fun n => 1 / (‖x - A‖ ^ 2 + 1 / (↑n + 1)) * ((ml f) f) x) atTop (𝓝 (1 / ‖x - A‖ ^ 2 * ((ml f) f) x))
  · exact (tendsto_const_nhds.div (by simpa using tendsto_one_div_add_atTop_nhds_zero_nat.const_add (‖x-A‖^2)) (by positivity)).mul_const _
end Z
end

noncomputable section
open MeasureTheory Real Filter Topology
open Finset hiding inf sup
namespace Z
abbrev Cf (n:ℕ) := Fin n→Space
lemma fub {n} (i:Fin (n+1)) {f:Cf (n+1)→ℝ} (h:Integrable f) : Integrable (fun z=>∫ y,f (ins i y z))∧∫ x,f x=∫ z,∫ y,f (ins i y z) :=
  have a := fubP volume i f
  ⟨(a.1.2 h).integral_prod_right,a.2.trans (integral_prod_symm _ (a.1.2 h))⟩
lemma permI {n} (σ:Equiv.Perm (Fin n)) : MeasurePreserving (fun x:Cf n=>x∘σ)∧∀ f:Cf n→ℝ,∫ x:Cf n,f (x∘σ)=∫ x,f x :=
  have a := (volume_measurePreserving_piCongrLeft (fun _=>Space) σ).symm
  ⟨a,a.integral_comp'⟩
lemma fermi {n} (Φ:Cf (n+1)→ℝ) (hc:Continuous Φ) (hi:Integrable fun x=>Φ x^2) (s:Finset (Fin (n+1))) (ha:∀ i∈s,∀ j∈s,i≠j→∀ x,Φ (x∘Equiv.swap i j)= -Φ x) (F:S) :
    (∀ i,Integrable fun z=>(∫ y,F y*Φ (ins i y z))^2)∧∑ i∈s,∫ z,(∫ y,F y*Φ (ins i y z))^2≤ ip F F*∫ x,Φ x^2 := by
  let Ψ (x:Cf (n+2)) := F (x 0)*Φ (fun k=>x k.succ)
  have f0 (f:Cf (n+2)→ℝ) : (Integrable (fun p:Space×Cf (n+1)=>f (Fin.cons p.1 p.2)) (volume.prod volume)↔Integrable f)∧∫ x,f x=∫ p:Space×Cf (n+1),f (Fin.cons p.1 p.2) ∂volume.prod volume := by
    have := fubP volume 0 f; simp only [ins,Fin.insertNth_zero'] at this; /-> this : (Integrable (fun p => f (Fin.cons p.1 p.2)) (volume.prod (Measure.pi fun x => volume)) ↔ Integrable f (Measure.pi fun x => volume)) ∧ (∫ (z : Fin (n + 1 + 1) → Space), f z ∂Measure.pi fun x => volume) = ∫ (p : Space × (Fin (n + 1) → Space)), f (Fin.cons p.1 p.2) ∂volume.prod (Measure.pi fun x => volume) -/ exact this
  have q := f0 fun x=>Ψ x^2
  --> q : (Integrable (fun p => Ψ (Fin.cons p.1 p.2) ^ 2) (volume.prod volume) ↔ Integrable (fun x => Ψ x ^ 2) volume) ∧ ∫ (x : Cf (n + 2)), Ψ x ^ 2 = ∫ (p : Space × Cf (n + 1)), Ψ (Fin.cons p.1 p.2) ^ 2 ∂volume.prod volume
  have e (y z) : Ψ (Fin.cons y z)^2=ml F F y*Φ z^2 := by simp [Ψ]; /-> ⊢ (F y * Φ fun k => z k) ^ 2 = F y * F y * Φ z ^ 2 -/ ring
  simp only [e] at q
  --> q : (Integrable (fun p => ((ml F) F) p.1 * Φ p.2 ^ 2) (volume.prod volume) ↔ …) ∧ ∫ (x : Cf (n + 2)), Ψ x ^ 2 = ∫ (p : Space × Cf (n + 1)), ((ml F) F) p.1 * Φ p.2 ^ 2 ∂volume.prod volume
  have m : MemLp Ψ 2 := (memLp_two_iff_integrable_sq (Continuous.aestronglyMeasurable (by fun_prop))).2 (q.1.1 ((ml F F).integrable.mul_prod hi))
  have N : ∫ x,Ψ x*Ψ x=ip F F*∫ x,Φ x^2 := by simp only [←sq]; /-> ⊢ ∫ (x : Cf (n + 2)), Ψ x ^ 2 = (ip F) F * ∫ (x : Cf (n + 1)), Φ x ^ 2 -/ exact q.2.trans (integral_prod_mul (ml F F) (Φ ·^2))
  let B (i:Fin (n+1)) (x:Cf (n+2)) := Ψ (x∘Equiv.swap 0 i.succ)
  have mB (i) : MemLp (B i) 2 := m.comp_measurePreserving (permI _).1
  have A (i) : (Integrable fun z=>(∫ y,F y*Φ (ins i y z))^2)∧∫ z,(∫ y,F y*Φ (ins i y z))^2=∫ x,Ψ x*B i x := by
    have a := f0 fun x=>Ψ x*B i x
    --> a : (Integrable (fun p => Ψ (Fin.cons p.1 p.2) * B i (Fin.cons p.1 p.2)) (volume.prod volume) ↔ Integrable (fun x => Ψ x * B i x) volume) ∧ ∫ (x : Cf (n + 2)), Ψ x * B i x = ∫ (p : Space × Cf (n + 1)), Ψ (Fin.cons p.1 p.2) * B i (Fin.cons p.1 p.2) ∂volume.prod volume
    have b := a.1.2 (m.integrable_mul (mB i))
    --> b : Integrable (fun p => Ψ (Fin.cons p.1 p.2) * B i (Fin.cons p.1 p.2)) (volume.prod volume)
    have c := fub i b.integral_prod_right
    --> c : Integrable (fun z => ∫ (y : Space) (x : Space), Ψ (Fin.cons (x, ins i y z).1 (x, ins i y z).2) * B i (Fin.cons (x, ins i y z).1 (x, ins i y z).2)) volume ∧ ∫ (x : Cf (n + 1)) (x_1 : Space), Ψ (Fin.cons (x_1, x).1 (x_1, x).2) * B i (Fin.cons (x_1, x).1 (x_1, x).2) = ∫ (z : Fin n → Space) (y : Space) (x : Space), Ψ (Fin.cons (x, ins i y z).1 (x, ins i y z).2) * B i (Fin.cons (x, ins i y z).1 (x, ins i y z).2)
    have e (y t z) : Ψ (Fin.cons y (ins i t z))*B i (Fin.cons y (ins i t z))=(F y*Φ (ins i y z))*(F t*Φ (ins i t z)) := by
      have : (fun k:Fin (n+1)=>(Fin.cons y (ins i t z):Cf (n+2)) (Equiv.swap 0 i.succ k.succ))=ins i y z := by
        funext k; /-> k : Fin (n + 1)  ⊢ Fin.cons y (ins i t z) ((Equiv.swap 0 i.succ) k.succ) = ins i y z k -/ induction k using i.succAboveCases <;> simp [Equiv.swap_apply_def,ins]
      simp only [B,Ψ,Function.comp,this]; simp [ins]; /-> ⊢ (F y * Φ fun k => i.insertNth t z k) * (F t * Φ (i.insertNth y z)) = F y * Φ (i.insertNth y z) * (F t * Φ (i.insertNth t z)) -/ ring
    rw [a.2,integral_prod_symm _ b]
    --> ⊢ … ∧ … = ∫ (y : Cf (n + 1)) (x : Space), Ψ (Fin.cons (x, y).1 (x, y).2) * B i (Fin.cons (x, y).1 (x, y).2)
    simp only [e,integral_mul_const,integral_const_mul,←sq] at c; /-> c : Integrable (fun z => (∫ (a : Space), F a * Φ (ins i a z)) ^ 2) volume ∧ ∫ (x : Cf (n + 1)) (x_1 : Space), Ψ (Fin.cons x_1 x) * B i (Fin.cons x_1 x) = ∫ (z : Fin n → Space), (∫ (a : Space), F a * Φ (ins i a z)) ^ 2 -/ exact ⟨c.1,c.2.symm⟩
  refine ⟨fun i=>(A i).1,?_⟩
  --> ⊢ ∑ i ∈ s, ∫ (z : Fin n → Space), (∫ (y : Space), F y * Φ (ins i y z)) ^ 2 ≤ (ip F) F * ∫ (x : Cf (n + 1)), Φ x ^ 2
  simp only [(A _).2,←N]
  --> ⊢ ∑ x ∈ s, ∫ (x_1 : Cf (n + 2)), Ψ x_1 * B x x_1 ≤ ∫ (x : Cf (n + 2)), Ψ x * Ψ x
  have I {f g:Cf (n+2)→ℝ} (a:MemLp f 2) (b:MemLp g 2) : inner ℝ (a.toLp f) (b.toLp g)=∫ x,f x*g x := by rw [L2.inner_def]; apply integral_congr_ae; filter_upwards [a.coeFn_toLp,b.coeFn_toLp] with x a1 b1; rw [a1,b1]; /-> x : Cf (n + 2);  a1 : ↑↑(MemLp.toLp f a) x = f x;  b1 : ↑↑(MemLp.toLp g b) x = g x  ⊢ inner ℝ (f x) (g x) = f x * g x -/ exact mul_comm ..
  let v := m.toLp; let b i := (mB i).toLp
  have O (i) (hi:i∈s) (j) (hj:j∈s) : inner ℝ (b i) (b j)=(if i=j then inner ℝ v v+inner ℝ v (b i) else 0)-inner ℝ v (b i) := by
    simp only [v,b,I]; split_ifs with h
    --> h : i = j
    --> ⊢ ∫ (x : Cf (n + 2)), B i x * B j x = ((∫ (x : Cf (n + 2)), Ψ x * Ψ x) + ∫ (x : Cf (n + 2)), Ψ x * B i x) - ∫ (x : Cf (n + 2)), Ψ x * B i x
    · subst h; /-> hj : i ∈ s  ⊢ ∫ (x : Cf (n + 2)), B i x * B i x = … -/ simpa using (permI (Equiv.swap 0 i.succ)).2 fun x=>Ψ x*Ψ x
    --> h : ¬i = j  ⊢ ∫ (x : Cf (n + 2)), B i x * B j x = 0 - ∫ (x : Cf (n + 2)), Ψ x * B i x
    rw [←(permI (Equiv.swap 0 j.succ)).2,zero_sub,←integral_neg]; congr 1; ext x
    --> x : Cf (n + 1 + 1)
    --> ⊢ B i (x ∘ ⇑(Equiv.swap 0 j.succ)) * B j (x ∘ ⇑(Equiv.swap 0 j.succ)) = -(Ψ x * B i x)
    have e : B j (x∘Equiv.swap 0 j.succ)=Ψ x := by simp [B,Function.comp_def]
    have f : B i (x∘Equiv.swap 0 j.succ)= -B i x := by
      simp only [B,Ψ]; rw [←mul_neg,←ha i hi j hj h]; congr 2
      --> ⊢ ((x ∘ ⇑(Equiv.swap 0 j.succ)) ∘ ⇑(Equiv.swap 0 i.succ)) 0 = (x ∘ ⇑(Equiv.swap 0 i.succ)) 0
      · simp [Equiv.swap_apply_def,h]
      --> ⊢ (fun k => ((x ∘ ⇑(Equiv.swap 0 j.succ)) ∘ ⇑(Equiv.swap 0 i.succ)) k.succ) = (fun k => (x ∘ ⇑(Equiv.swap 0 i.succ)) k.succ) ∘ ⇑(Equiv.swap i j)
      · funext k; /-> k : Fin (n + 1)  ⊢ … = (… ∘ ⇑(Equiv.swap i j)) k -/ by_cases a:k=i <;> by_cases b:k=j <;> simp [Equiv.swap_apply_def,a,b,h,Ne.symm h]
    rw [e,f]; /-> ⊢ -B i x * Ψ x = -(Ψ x * B i x) -/ ring
  have O' (i) (hi:i∈s) : inner ℝ (b i) (∑ j∈s,b j)=inner ℝ v v+(1-s.card)*inner ℝ v (b i) := by
    rw [inner_sum,sum_congr rfl (O i hi)]; simp [hi]; /-> ⊢ ‖v‖ ^ 2 + inner ℝ v (b i) - ↑(#s) * inner ℝ v (b i) = ‖v‖ ^ 2 + (1 - ↑(#s)) * inner ℝ v (b i) -/ ring
  have p := real_inner_self_nonneg (x:=v-∑ i∈s,b i)
  --> p : 0 ≤ inner ℝ (v - ∑ i ∈ s, b i) (v - ∑ i ∈ s, b i)
  rw [real_inner_sub_sub_self,sum_inner,sum_congr rfl O',inner_sum,sum_add_distrib,←mul_sum,sum_const,nsmul_eq_mul] at p
  --> p : 0 ≤ inner ℝ v v - 2 * ∑ i ∈ s, inner ℝ v (b i) + (↑(#s) * inner ℝ v v + (1 - ↑(#s)) * ∑ i ∈ s, inner ℝ v (b i))
  simp only [v,b,I] at p
  --> p : 0 ≤ ((∫ (x : Cf (n + 2)), Ψ x * Ψ x) - 2 * ∑ x ∈ s, ∫ (x_1 : Cf (n + 2)), Ψ x_1 * B x x_1) + ((↑(#s) * ∫ (x : Cf (n + 2)), Ψ x * Ψ x) + (1 - ↑(#s)) * ∑ x ∈ s, ∫ (x_1 : Cf (n + 2)), Ψ x_1 * B x x_1)
  exact le_of_mul_le_mul_left (a:=(1+s.card:ℝ)) (by linarith) (by positivity)
def e1 {n} (W:Space→ℝ) (Φ:Cf n→ℝ) (i:Fin n) (x:Cf n) := 1/2*∑ k,fderiv ℝ Φ x (Pi.single i (ek k))^2+W (x i)*Φ x^2
def Mu (W:Space→ℝ) := ∀ f:S,Integrable fun x=>W x*f x
lemma csq {n} {Φ:Cf n→ℝ} (h:HasCompactSupport Φ) : HasCompactSupport fun x=>Φ x^2 := h.comp_left (g:=(·^2)) (by simp)
lemma isq {n} {Φ:Cf n→ℝ} (c:Continuous Φ) (h:HasCompactSupport Φ) : Integrable fun x=>Φ x^2 := (c.pow 2).integrable_of_hasCompactSupport (csq h)
lemma e1i {n W} (hW:Mu W) {Φ:Cf n→ℝ} (c:ContDiff ℝ (⊤:ℕ∞) Φ) (h:HasCompactSupport Φ) (i) : Integrable (e1 W Φ i) := by
  refine ((integrable_finset_sum _ fun k _=>isq ((c.continuous_fderiv (by simp)).clm_apply continuous_const) (h.fderiv_apply ℝ _)).const_mul _).add ?_
  --> ⊢ Integrable (fun x => W (x i) * Φ x ^ 2) volume
  have a : Integrable fun x:Cf n=>∏ j,(if j=i then W (x j) else 1)*ga 1 0 (x j) := Integrable.fintype_prod (f:=fun j y=>(if j=i then W y else 1)*ga 1 0 y) fun j=>by
    --> j : Fin n  ⊢ Integrable (fun y => (if j = i then W y else 1) * (ga 1 0) y) volume
    split_ifs; /-> h✝ : j = i  ⊢ Integrable (fun y => W y * (ga 1 0) y) volume -/ exacts [hW _,(ga 1 0).integrable.const_mul 1]
  have p (x:Cf n) : ∏ j,ga 1 0 (x j)≠0 := by simp only [ga_ap one_pos]; /-> ⊢ ∏ x_1, rexp (-1 * ds (x x_1) 0) ≠ 0 -/ positivity
  have cc : Continuous fun x=>Φ x^2*(∏ j,ga 1 0 (x j))⁻¹ := (c.continuous.pow 2).mul (.inv₀ (by fun_prop) p)
  refine (BC.mi ⟨cc,cc.bounded_above_of_compact_support (csq h).mul_right⟩ a).congr (ae_of_all _ fun x=>?_)
  --> x : Cf n
  --> ⊢ (fun x => Φ x ^ 2 * (∏ j, (ga 1 0) (x j))⁻¹ * ∏ j, (if j = i then W (x j) else 1) * (ga 1 0) (x j)) x = (fun x => W (x i) * Φ x ^ 2) x
  have := p x
  --> this : ∏ j, (ga 1 0) (x j) ≠ 0
  simp only [prod_mul_distrib]; simp; /-> ⊢ Φ x ^ 2 * (∏ j, (ga 1 0) (x j))⁻¹ * (W (x i) * ∏ j, (ga 1 0) (x j)) = W (x i) * Φ x ^ 2 -/ field_simp
lemma many {n W C} (hW:Mu W) (T:Tr (fun f=> -(TT f f+∫ x,W x*ml f f x)) C) {Φ:Cf (n+1)→ℝ} (c:ContDiff ℝ (⊤:ℕ∞) Φ) (h:HasCompactSupport Φ) (s:Finset (Fin (n+1))) (ha:∀ i∈s,∀ j∈s,i≠j→∀ x,Φ (x∘Equiv.swap i j)= -Φ x) : -∑ i∈s,∫ x,e1 W Φ i x≤C*∫ x,Φ x^2 := by
  obtain ⟨ι,_,F,a,b⟩ := T
  --> ι : Type;  w✝ : Fintype ι;  F : ι → S
  --> a : ∀ (f : S), (fun f => -((TT f) f + ∫ (x : Space), W x * ((ml f) f) x)) f ≤ ∑ i, (ip (F i)) f ^ 2
  --> b : ∑ i, (ip (F i)) (F i) ≤ C
  have f := fermi Φ c.continuous (isq c.continuous h) s ha
  --> f : ∀ (F : S), (∀ (i : Fin (n + 1)), Integrable (fun z => (∫ (y : Space), F y * Φ (ins i y z)) ^ 2) volume) ∧ ∑ i ∈ s, ∫ (z : Fin n → Space), (∫ (y : Space), F y * Φ (ins i y z)) ^ 2 ≤ (ip F) F * ∫ (x : Cf (n + 1)), Φ x ^ 2
  grw [←b,sum_mul]; refine le_trans ?_ (sum_le_sum fun k _=>(f (F k)).2)
  --> ⊢ … ≤ ∑ i, ∑ i_1 ∈ s, ∫ (z : Fin n → Space), (∫ (y : Space), (F i) y * Φ (ins i_1 y z)) ^ 2
  rw [sum_comm,←sum_neg_distrib]; refine sum_le_sum fun i _=>?_
  --> i : Fin (n + 1);  x✝ : i ∈ s
  --> ⊢ -∫ (x : Cf (n + 1)), e1 W Φ i x ≤ ∑ x, ∫ (z : Fin n → Space), (∫ (y : Space), (F x) y * Φ (ins i y z)) ^ 2
  have g := fub i (e1i hW c h i)
  --> g : Integrable (fun z => ∫ (y : Space), e1 W Φ i (ins i y z)) volume ∧ ∫ (x : Cf (n + 1)), e1 W Φ i x = ∫ (z : Fin n → Space) (y : Space), e1 W Φ i (ins i y z)
  rw [g.2,←integral_neg,←integral_finset_sum _ fun k _=>(f (F k)).1 i]
  --> ⊢ ∫ (a : Fin n → Space), -∫ (y : Space), e1 W Φ i (ins i y a) ≤ ∫ (a : Fin n → Space), ∑ i_1, (∫ (y : Space), (F i_1) y * Φ (ins i y a)) ^ 2 ∂volume
  refine integral_mono g.1.neg (integrable_finset_sum _ fun k _=>(f (F k)).1 i) fun z=>?_
  --> z : Fin n → Space
  --> ⊢ -∫ (y : Space), e1 W Φ i (ins i y z) ≤ ∑ i_1, (∫ (y : Space), (F i_1) y * Φ (ins i y z)) ^ 2
  have u : (fun y=>ins i y z)=Function.update (ins i 0 z) i := by funext y; /-> y : Space  ⊢ ins i y z = Function.update (ins i 0 z) i y -/ simp [ins]
  have c' : ContDiff ℝ (⊤:ℕ∞) (Φ∘fun y=>ins i y z) := c.comp (u▸contDiff_update ..)
  have h' : HasCompactSupport (Φ∘fun y=>ins i y z) := h.comp_isClosedEmbedding (u▸isClosedEmbedding_update ..)
  let p : S := h'.toSchwartzMap c'
  have d (k y) : dd k p y=fderiv ℝ Φ (ins i y z) (Pi.single i (ek k)) := dd_of <| HasDerivAt.congr_of_eventuallyEq (((c.differentiable (by simp)) _).hasFDerivAt.hasLineDerivAt _) <| .of_forall fun t=>congrArg Φ (by funext j; /-> k : Fin 3;  y : Space;  t : ℝ;  j : Fin (n + 1)  ⊢ (fun y => ins i y z) (y + t • ek k) j = (ins i y z + t • Pi.single i (ek k)) j -/ induction j using i.succAboveCases <;> simp [ins])
  refine le_trans (le_of_eq ?_) (a p)
  --> ⊢ -∫ (y : Space), e1 W Φ i (ins i y z) = (fun f => -((TT f) f + ∫ (x : Space), W x * ((ml f) f) x)) p
  let K : S := (1/2:ℝ)•∑ k,ml (dd k p) (dd k p)
  have : TT p p=It K := by simp [K,TT_ap,It_ml]
  simp only [this,It_ap]; rw [←integral_add K.integrable (hW _)]; congr 2; ext y; simp only [e1,K,SchwartzMap.smul_apply,sum_ap,ml_ap,d,sq,show ins i y z i=y by simp [ins]]; /-> y : Space  ⊢ 1 / 2 * ∑ x, (fderiv ℝ Φ (ins i y z)) (Pi.single i (ek x)) * (fderiv ℝ Φ (ins i y z)) (Pi.single i (ek x)) + W y * (Φ (ins i y z) * Φ (ins i y z)) = (1 / 2) • ∑ i_1, (fderiv ℝ Φ (ins i y z)) (Pi.single i (ek i_1)) * (fderiv ℝ Φ (ins i y z)) (Pi.single i (ek i_1)) + W y * (p y * p y) -/ rfl
lemma ae_ne1 {n} (i:Fin (n+1)) (f:Cf n→Space) (hf:Measurable f) : ∀ᵐ x:Cf (n+1),x i≠f (i.removeNth x) := by
  have m : MeasurableSet {p:Space×Cf n|p.1≠f p.2} := (measurableSet_eq_fun measurable_fst (hf.comp measurable_snd)).compl
  exact (volume_preserving_piFinSuccAbove (fun _=>Space) i).quasiMeasurePreserving.ae ((Measure.ae_prod_iff_ae_ae m).2 ((Measure.ae_ae_comm (p:=fun a b=>a≠f b) m).2 (ae_of_all _ fun z=>volume.ae_ne _)))
lemma ae_good {n} (A:Fin 2→Space) : ∀ᵐ x:Cf (n+1),(∀ i j,j≠i→x i≠x j)∧∀ i a,x i≠A a := by
  simp only [eventually_and,ae_all_iff]
  --> ⊢ (∀ (i i_1 : Fin (n + 1)), i_1 ≠ i → ∀ᵐ (a : Cf (n + 1)), a i ≠ a i_1) ∧ ∀ (i : Fin (n + 1)) (i_1 : Fin 2), ∀ᵐ (a : Cf (n + 1)), a i ≠ A i_1
  refine ⟨fun i j h=>?_,fun i a=>ae_ne1 i (fun _=>A a) measurable_const⟩
  --> i j : Fin (n + 1);  h : j ≠ i  ⊢ ∀ᵐ (a : Cf (n + 1)), a i ≠ a j
  obtain ⟨k,rfl⟩ := Fin.exists_succAbove_eq h
  --> k : Fin n;  h : i.succAbove k ≠ i  ⊢ ∀ᵐ (a : Cf (n + 1)), a i ≠ a (i.succAbove k)
  exact ae_ne1 i (· k) (by fun_prop)
def ap (x:Cf 16) (R:Cf 6) : Cf 22 := Fin.append x R
lemma lower (A:Fin 2→Space) (L:ℝ) (hL:L≤0) (H:∀ R,∃ W C,Mu W∧Tr (fun f=> -(TT f f+∫ x,W x*ml f f x)) C∧∀ x,(∀ i j,j≠i→ap x R i≠ap x R j)→(∀ i a,ap x R i≠A a)→∑ i,W (x i)+(L+2*C)≤particles.potential (ap x R)) (ψ) (hψ:particles.IsState ψ) : L≤particles.energy ψ := by
  obtain ⟨c,h,al,N⟩ := hψ
  --> c : ContDiff ℝ (↑⊤) ψ;  h : HasCompactSupport ψ;  al : particles.Allowed ψ
  --> N : ∫ (x : Fin 22 → Space), ψ x ^ 2 = 1
  let E x := kinetic particles.mass ψ x+particles.potential x*ψ x^2
  change L≤∫ x,E x
  by_cases i:Integrable E; swap
  --> i : ¬Integrable E volume
  · rwa [integral_undef i]
  --> i : Integrable E volume
  obtain ⟨e,m,he⟩ : ∃ e:Cf 16×Cf 6≃ᵐCf 22,MeasurePreserving e (volume.prod volume) volume∧∀ p,e p=ap p.1 p.2 := by
    refine ⟨(MeasurableEquiv.sumPiEquivProdPi fun _:Fin 16⊕Fin 6=>Space).symm.trans (.piCongrLeft (fun _=>Space) finSumFinEquiv),(volume_measurePreserving_piCongrLeft (fun _=>Space) finSumFinEquiv).comp (volume_measurePreserving_sumPiEquivProdPi_symm _),fun p=>funext fun j=>?_⟩
    --> p : Cf 16 × Cf 6;  j : Fin 22
    --> ⊢ ((MeasurableEquiv.sumPiEquivProdPi fun x => Space).symm.trans (MeasurableEquiv.piCongrLeft (fun x => Space) finSumFinEquiv)) p j = ap p.1 p.2 j
    obtain ⟨j,rfl⟩ := (finSumFinEquiv (m:=16) (n:=6)).surjective j
    --> j : Fin 16 ⊕ Fin 6  ⊢ … p (finSumFinEquiv j) = ap p.1 p.2 (finSumFinEquiv j)
    refine (MeasurableEquiv.piCongrLeft_apply_apply (β:=fun _=>Space) finSumFinEquiv _ j).trans ?_
    --> ⊢ (MeasurableEquiv.sumPiEquivProdPi fun x => Space).symm.toEquiv p j = ap p.1 p.2 (finSumFinEquiv j)
    cases j; /-> val✝ : Fin 16  ⊢ … p (Sum.inl val✝) = ap p.1 p.2 (finSumFinEquiv (Sum.inl val✝)) -/ exacts [(Fin.append_left p.1 p.2 _).symm,(Fin.append_right p.1 p.2 _).symm]
  have m' : MeasurePreserving (MeasurableEquiv.prodComm.trans e) (volume.prod volume) volume := m.comp Measure.measurePreserving_swap
  have he' (p) : MeasurableEquiv.prodComm.trans e p=ap p.2 p.1 := he _
  have a := fubE m' E
  --> a : (Integrable (fun p => E ((MeasurableEquiv.prodComm.trans e) p)) (volume.prod volume) ↔ Integrable E volume) ∧ ∫ (z : Cf 22), E z = ∫ (p : Cf 6 × Cf 16), E ((MeasurableEquiv.prodComm.trans e) p) ∂volume.prod volume
  have b := fubE m' (ψ ·^2)
  --> b : (Integrable (fun p => ψ ((MeasurableEquiv.prodComm.trans e) p) ^ 2) (volume.prod volume) ↔ Integrable (fun x => ψ x ^ 2) volume) ∧ ∫ (z : Cf 22), ψ z ^ 2 = ∫ (p : Cf 6 × Cf 16), ψ ((MeasurableEquiv.prodComm.trans e) p) ^ 2 ∂volume.prod volume
  have g := Measure.ae_ae_of_ae_prod (m'.quasiMeasurePreserving.ae (ae_good A))
  --> g : ∀ᵐ (x : Cf 6) (y : Cf 16), (∀ (i j : Fin (21 + 1)), j ≠ i → (MeasurableEquiv.prodComm.trans e) (x, y) i ≠ (MeasurableEquiv.prodComm.trans e) (x, y) j) ∧ ∀ (i : Fin (21 + 1)) (a : Fin 2), (MeasurableEquiv.prodComm.trans e) (x, y) i ≠ A a
  simp only [he'] at a b g
  --> a : (Integrable (fun p => E (ap p.2 p.1)) (volume.prod volume) ↔ Integrable E volume) ∧ ∫ (z : Cf 22), E z = ∫ (p : Cf 6 × Cf 16), E (ap p.2 p.1) ∂volume.prod volume
  --> b : (Integrable (fun p => ψ (ap p.2 p.1) ^ 2) (volume.prod volume) ↔ …) ∧ ∫ (x : Cf 22), ψ x ^ 2 = ∫ (p : Cf 6 × Cf 16), ψ (ap p.2 p.1) ^ 2 ∂volume.prod volume
  --> g : ∀ᵐ (x : Cf 6) (y : Cf 16), (∀ (i j : Fin (21 + 1)), j ≠ i → ap y x i ≠ ap y x j) ∧ ∀ (i : Fin (21 + 1)) (a : Fin 2), ap y x i ≠ A a
  have ia := a.1.2 i; have ib := b.1.2 (isq c.continuous h)
  --> ia : Integrable (fun p => E (ap p.2 p.1)) (volume.prod volume)
  --> ib : Integrable (fun p => ψ (ap p.2 p.1) ^ 2) (volume.prod volume)
  rw [←mul_one L,←N,a.2,b.2,integral_prod _ ia,integral_prod _ ib,←integral_const_mul]
  --> ⊢ ∫ (a : Cf 6), L * ∫ (y : Cf 16), ψ (ap (a, y).2 (a, y).1) ^ 2 ∂volume ∂volume ≤ ∫ (x : Cf 6), ∫ (y : Cf 16), E (ap (x, y).2 (x, y).1) ∂volume ∂volume
  refine integral_mono_ae (ib.integral_prod_left.const_mul _) ia.integral_prod_left ?_
  --> ⊢ (fun a => …) ≤ᵐ[volume] fun x => …
  filter_upwards [g,ia.prod_right_ae] with R g iR
  --> R : Cf 6
  --> g : ∀ᵐ (y : Cf 16), (∀ (i j : Fin (21 + 1)), j ≠ i → ap y R i ≠ ap y R j) ∧ ∀ (i : Fin (21 + 1)) (a : Fin 2), ap y R i ≠ A a
  --> iR : Integrable (fun y => E (ap y R)) volume
  --> ⊢ L * ∫ (y : Cf 16), ψ (ap y R) ^ 2 ∂volume ≤ ∫ (y : Cf 16), E (ap y R) ∂volume
  obtain ⟨W,C,hW,T,P⟩ := H R
  --> W : Space → ℝ;  C : ℝ;  hW : Mu W
  --> T : Tr (fun f => -((TT f) f + ∫ (x : Space), W x * ((ml f) f) x)) C
  --> P : ∀ (x : Cf 16), (∀ (i j : Fin 22), j ≠ i → ap x R i ≠ ap x R j) → (∀ (i : Fin 22) (a : Fin 2), ap x R i ≠ A a) → ∑ i, W (x i) + (L + 2 * C) ≤ particles.potential (ap x R)
  let Φ x := ψ (ap x R)
  have al' (x) (i:Fin 16) : ap x R (i.castAdd 6)=x i := Fin.append_left ..
  have ar (x) (i:Fin 6) : ap x R (i.natAdd 16)=R i := Fin.append_right x R i
  have ne (i:Fin 16) (j:Fin 6) : j.natAdd 16≠i.castAdd 6 := by simp [Fin.ext_iff]; /-> ⊢ ¬16 + ↑j = ↑i -/ omega
  have cs {p:Fin 22→Prop} (a:∀ i:Fin 16,p (i.castAdd 6)) (b:∀ i:Fin 6,p (i.natAdd 16)) : ∀ i,p i := Fin.addCases (m:=16) (n:=6) a b
  have c' : ContDiff ℝ (⊤:ℕ∞) Φ := c.comp (contDiff_pi.2 (cs (fun i=>by simp only [al']; fun_prop) (fun i=>by simp only [ar]; /-> i : Fin 6  ⊢ ContDiff ℝ ↑⊤ fun x => R i -/ fun_prop)))
  have h' : HasCompactSupport Φ := .intro (h.image (f:=fun x (i:Fin 16)=>x (i.castAdd 6)) (by fun_prop)) fun x hx=>by_contra fun k=>hx ⟨ap x R,subset_tsupport _ k,funext (al' x)⟩
  let lb : Fin 22→ℕ := ![0,0,0,0,0,0,0,0,1,1,1,1,1,1,1,1,2,2,2,3,3,3]
  have an (i j:Fin 16) (l:lb (i.castAdd 6)=lb (j.castAdd 6)) (n:i≠j) (x) : Φ (x∘Equiv.swap i j)= -Φ x := by
    refine (congrArg ψ (funext (cs (fun k=>?_) fun k=>?_))).trans (al _ _ ((Fin.castAdd_injective 16 6).ne n) l (ap x R))
    --> k : Fin 16
    --> ⊢ ap (x ∘ ⇑(Equiv.swap i j)) R (Fin.castAdd 6 k) = (ap x R ∘ ⇑(Equiv.swap (Fin.castAdd 6 i) (Fin.castAdd 6 j))) (Fin.castAdd 6 k)
    · simp only [Function.comp,(Fin.castAdd_injective 16 6).swap_apply,al']
    --> k : Fin 6
    --> ⊢ ap (x ∘ ⇑(Equiv.swap i j)) R (Fin.natAdd 16 k) = (ap x R ∘ ⇑(Equiv.swap (Fin.castAdd 6 i) (Fin.castAdd 6 j))) (Fin.natAdd 16 k)
    · simp only [Function.comp,Equiv.swap_apply_of_ne_of_ne (ne i k) (ne j k),ar]
  have ll : ∀ i j:Fin 16,(i<8↔j<8)→lb (i.castAdd 6)=lb (j.castAdd 6) := by decide
  have m1 := many hW T c' h' {i|i<8} fun i a j b=>an i j (ll _ _ (iff_of_true (mem_filter.1 a).2 (mem_filter.1 b).2))
  --> m1 : -∑ i with i < 8, ∫ (x : Cf (15 + 1)), e1 W Φ i x ≤ C * ∫ (x : Cf (15 + 1)), Φ x ^ 2
  have m2 := many hW T c' h' {i|¬i<8} fun i a j b=>an i j (ll _ _ (iff_of_false (mem_filter.1 a).2 (mem_filter.1 b).2))
  --> m2 : -∑ i with ¬i < 8, ∫ (x : Cf (15 + 1)), e1 W Φ i x ≤ C * ∫ (x : Cf (15 + 1)), Φ x ^ 2
  have m3 := sum_filter_add_sum_filter_not univ (·<8) fun i=>∫ x,e1 W Φ i x
  --> m3 : (∑ x with x < 8, ∫ (x_1 : Cf 16), e1 W Φ x x_1) + ∑ x with ¬x < 8, ∫ (x_1 : Cf 16), e1 W Φ x x_1 = ∑ x, ∫ (x_1 : Cf 16), e1 W Φ x x_1
  have j1 := integrable_finset_sum univ fun i _=>e1i hW c' h' i
  --> j1 : Integrable (fun a => ∑ i, e1 W Φ i a) volume
  have j2 := (isq c'.continuous h').const_mul (L+2*C)
  --> j2 : Integrable (fun x => (L + 2 * C) * Φ x ^ 2) volume
  have := integral_mono_ae (j1.add j2) iR (g.mono fun x g=>?_)
  --> this : ∫ (x : Cf 16), ((fun a => ∑ i, e1 W Φ i a) + fun x => (L + 2 * C) * Φ x ^ 2) x ≤ ∫ (x : Cf 16), E (ap x R)
  · rw [integral_add' j1 j2,integral_const_mul,integral_finset_sum _ fun i _=>e1i hW c' h' i] at this
    --> this : (∑ i, ∫ (a : Cf 16), e1 W Φ i a) + (L + 2 * C) * ∫ (a : Cf 16), Φ a ^ 2 ≤ ∫ (x : Cf 16), E (ap x R)
    change L*∫ x,Φ x^2≤∫ x,E (ap x R); linarith
  --> x : Cf 16
  --> g : (∀ (i j : Fin (21 + 1)), j ≠ i → ap x R i ≠ ap x R j) ∧ ∀ (i : Fin (21 + 1)) (a : Fin 2), ap x R i ≠ A a
  --> ⊢ ((fun a => ∑ i, e1 W Φ i a) + fun x => (L + 2 * C) * Φ x ^ 2) x ≤ (fun y => E (ap y R)) x
  have d (i:Fin 16) (v) : fderiv ℝ Φ x (Pi.single i v)=fderiv ℝ ψ (ap x R) (Pi.single (i.castAdd 6) v) := by
    rw [←(c'.differentiable (by simp) _).lineDeriv_eq_fderiv,←(c.differentiable (by simp) _).lineDeriv_eq_fderiv]
    --> ⊢ lineDeriv ℝ Φ x (Pi.single i v) = lineDeriv ℝ ψ (ap x R) (Pi.single (Fin.castAdd 6 i) v)
    unfold lineDeriv; congr 1; ext t
    --> t : ℝ  ⊢ Φ (x + t • Pi.single i v) = ψ (ap x R + t • Pi.single (Fin.castAdd 6 i) v)
    exact congrArg ψ (funext (cs (fun k=>by simp [al',Pi.single_apply,Fin.ext_iff]) fun k=>by simp [ar,ne]))
  have K : ∑ i,1/2*∑ k,fderiv ℝ Φ x (Pi.single i (ek k))^2≤kinetic particles.mass ψ (ap x R) := by
    rw [kinetic,Fin.sum_univ_add (a:=16) (b:=6)]
    --> ⊢ … ≤ ∑ i, ∑ k, (fderiv ℝ ψ (ap x R)) (Pi.single (Fin.castAdd 6 i) (EuclideanSpace.single k 1)) ^ 2 / (2 * particles.mass (Fin.castAdd 6 i)) + ∑ i, ∑ k, (fderiv ℝ ψ (ap x R)) (Pi.single (Fin.natAdd 16 i) (EuclideanSpace.single k 1)) ^ 2 / (2 * particles.mass (Fin.natAdd 16 i))
    refine le_add_of_le_of_nonneg (sum_le_sum fun i _=>?_) (sum_nonneg fun i _=>?_)
    --> i : Fin 16;  x✝ : i ∈ univ
    --> ⊢ 1 / 2 * ∑ k, (fderiv ℝ Φ x) (Pi.single i (ek k)) ^ 2 ≤ ∑ k, (fderiv ℝ ψ (ap x R)) (Pi.single (Fin.castAdd 6 i) (EuclideanSpace.single k 1)) ^ 2 / (2 * particles.mass (Fin.castAdd 6 i))
    · have : particles.mass (i.castAdd 6)=1 := by fin_cases i <;> rfl
      simp only [this,d,←sum_div,ek]; /-> ⊢ 1 / 2 * ∑ x_1, (fderiv ℝ ψ (ap x R)) (Pi.single (Fin.castAdd 6 i) (EuclideanSpace.single x_1 1)) ^ 2 ≤ (∑ x_1, (fderiv ℝ ψ (ap x R)) (Pi.single (Fin.castAdd 6 i) (EuclideanSpace.single x_1 1)) ^ 2) / (2 * 1) -/ linarith
    --> i : Fin 6;  x✝ : i ∈ univ
    --> ⊢ 0 ≤ ∑ k, (fderiv ℝ ψ (ap x R)) (Pi.single (Fin.natAdd 16 i) (EuclideanSpace.single k 1)) ^ 2 / (2 * particles.mass (Fin.natAdd 16 i))
    · have : particles.mass (i.natAdd 16)=1836.15267 := by fin_cases i <;> rfl
      rw [this]; /-> ⊢ 0 ≤ ∑ k, … / (2 * 1836.15267) -/ positivity
  simp only [Pi.add_apply,e1,sum_add_distrib,←sum_mul,E]
  --> ⊢ ∑ x_1, 1 / 2 * ∑ k, (fderiv ℝ Φ x) (Pi.single x_1 (ek k)) ^ 2 + (∑ i, W (x i)) * Φ x ^ 2 + (L + 2 * C) * Φ x ^ 2 ≤ kinetic particles.mass ψ (ap x R) + particles.potential (ap x R) * ψ (ap x R) ^ 2
  linarith [mul_le_mul_of_nonneg_right (P x g.1 g.2) (sq_nonneg (Φ x))]
end Z
end

noncomputable section
open MeasureTheory Real Filter Topology
open Finset hiding inf sup
namespace Z
open Numerics
lemma q3e (x) : q3 x=p3 x := rfl
lemma ove (a b d) : ov a b d=ovl a b d := rfl
lemma rap (s i) : 0<ra s i := exp_pos _
lemma sC {n} {f g:ℕ→ℝ} (h:∀ i,f i=g i) : ∑ i∈range n,f i=∑ i∈range n,g i := sum_congr rfl fun i _=>h i
lemma sL {n} {f g:ℕ→ℝ} (h:∀ i<n,f i≤g i) : ∑ i∈range n,f i≤∑ i∈range n,g i := sum_le_sum fun i k=>h i (mem_range.1 k)
lemma sE {n} {f g:ℕ→ℝ} (h:∀ i<n,f i=g i) : ∑ i∈range n,f i=∑ i∈range n,g i := sum_congr rfl fun i k=>h i (mem_range.1 k)
lemma loc (x:ℕ→ℝ) {u} (h:x 0≤u) (N) : x N≤u∨∃ n<N,x n≤u∧u<x (n+1) := by
  induction N with
  | zero => exact .inl h
  | succ N ih =>
    rcases ih with k|⟨n,a,b⟩
    · exact (le_or_gt _ _).imp id fun l=>⟨N,by omega,k,l⟩
    · exact .inr ⟨n,by omega,b⟩
lemma seg {a b u:ℝ} (h:a≤u∧u<b) : ∃ l,0≤l∧0≤1-l∧u=l*a+(1-l)*b := by
  obtain ⟨l,m,p,q,r,s⟩:=Icc_subset_segment (𝕜:=ℝ) ⟨h.1,h.2.le⟩
  --> l m : ℝ;  p : 0 ≤ l;  q : 0 ≤ m;  r : l + m = 1;  s : l • a + m • b = u
  obtain rfl:m=1-l:=by linarith
  exact ⟨l,p,q,s.symm⟩
lemma etan (m x:ℝ) : exp m*(1+x-m)≤exp x := by
  have:=mul_le_mul_of_nonneg_left (add_one_le_exp (x-m)) (exp_pos m).le
  rw [←exp_add,add_sub_cancel] at this;linarith
lemma ecv {l:ℝ} (p:0≤l) (q:0≤1-l) (a x y:ℝ) : exp (a*(l*x+(1-l)*y))≤l*exp (a*x)+(1-l)*exp (a*y) := by
  refine le_trans (le_of_eq ?_) (convexOn_exp.2 (x:=a*x) trivial (y:=a*y) trivial p q (by ring))
  --> ⊢ rexp (a * (l * x + (1 - l) * y)) = rexp (l • (a * x) + (1 - l) • (a * y))
  simp only [smul_eq_mul];congr 1;/-> ⊢ a * (l * x + (1 - l) * y) = l * (a * x) + (1 - l) * (a * y) -/ ring
lemma icv {l x y:ℝ} (p:0≤l) (q:0≤1-l) (a:0<x) (b:0<y) : 1/(l*x+(1-l)*y)≤l*(1/x)+(1-l)*(1/y) := by
  simpa using (convexOn_zpow (𝕜:=ℝ) (-1)).2 a b p q (by ring)
lemma unp (n) : 0<un n := exp_pos _
structure Lc (u:ℝ) where
  n:ℕ
  e:ℕ
  f:ℕ
  l:ℝ
  p:0≤l
  q:0≤1-l
  z:0≤u
  h:(e=0∧f=1∧n<23000∧u=l*un n+(1-l)*un (n+1))∨(e=2∧f=2∧n=0∧u≤un n)∨(e=3∧f=3∧n=23000∧un n≤u)
lemma lcx {u} (z:0≤u) : Nonempty (Lc u) := by
  rcases le_total u (un 0) with h|h
  --> h : u ≤ un 0
  · exact ⟨0,2,2,0,le_rfl,by simp,z,by simp [h]⟩
  --> h : un 0 ≤ u
  rcases loc un h 23000 with h|⟨n,a,h⟩
  --> h : un 23000 ≤ u
  · exact ⟨23000,3,3,0,le_rfl,by simp,z,by simp [h]⟩
  --> n : ℕ;  a : n < 23000;  h : un n ≤ u ∧ u < un (n + 1)
  obtain ⟨l,p,q,h⟩:=seg h
  --> l : ℝ;  p : 0 ≤ l;  q : 0 ≤ 1 - l;  h : u = l * un n + (1 - l) * un (n + 1)
  exact ⟨n,0,1,l,p,q,z,.inl ⟨rfl,rfl,a,h⟩⟩
section
variable {u:ℝ} (c:Lc u)
def MM (x:ℝ) (F:ℕ→ℕ→ℝ) := x≤c.l*F c.n c.e+(1-c.l)*F c.n c.f
variable {c}
lemma MM.add {x y F G} (a:MM c x F) (b:MM c y G) : MM c (x+y) fun n e=>F n e+G n e := by unfold MM at *;/-> a : x ≤ c.l * F c.n c.e + (1 - c.l) * F c.n c.f;  b : y ≤ c.l * G c.n c.e + (1 - c.l) * G c.n c.f  ⊢ x + y ≤ c.l * (fun n e => F n e + G n e) c.n c.e + (1 - c.l) * (fun n e => F n e + G n e) c.n c.f -/ linarith
lemma MM.sm {x F} (a:MM c x F) : MM c (5*x) fun n e=>5*F n e := by unfold MM at *;/-> a : x ≤ c.l * F c.n c.e + (1 - c.l) * F c.n c.f  ⊢ 5 * x ≤ c.l * (fun n e => 5 * F n e) c.n c.e + (1 - c.l) * (fun n e => 5 * F n e) c.n c.f -/ linarith
lemma MM.sum {N} {x:ℕ→ℝ} {F:ℕ→ℕ→ℕ→ℝ} (a:∀ i,MM c (x i) (F i)) : MM c (∑ i∈range N,x i) fun n e=>∑ i∈range N,F i n e := by
  simp only [MM,mul_sum,←sum_add_distrib];/-> ⊢ ∑ i ∈ range N, x i ≤ ∑ x ∈ range N, (c.l * F x c.n c.e + (1 - c.l) * F x c.n c.f) -/ exact sL fun i _=>a i
def OK (F:ℕ→ℕ→ℝ) (k:ℝ) := (∀ n<23000,∀ e<2,F n e≤k)∧F 0 2≤k∧F 23000 3≤k
lemma MM.ok {x F k} (a:MM c x F) (h:OK F k) : x≤k := by
  have:F c.n c.e≤k∧F c.n c.f≤k := by
    rcases c.h with ⟨e,f,n,_⟩|⟨e,f,n,_⟩|⟨e,f,n,_⟩
    --> e : c.e = 0;  f : c.f = 1;  n : c.n < 23000;  right✝ : u = c.l * un c.n + (1 - c.l) * un (c.n + 1)
    · exact ⟨h.1 _ n _ (by omega),h.1 _ n _ (by omega)⟩
    --> e : c.e = 2;  f : c.f = 2;  n : c.n = 0;  right✝ : u ≤ un c.n
    all_goals simp [e,f,n,h.2]
  unfold MM at a;/-> a : x ≤ c.l * F c.n c.e + (1 - c.l) * F c.n c.f -/ nlinarith [c.p,c.q,this.1,this.2]
lemma cmb (l x:ℝ) : l*x+(1-l)*x=x := by ring
lemma Mg (w) {a} (h:0<a) : MM c (w*exp (-a*u)) (gm w a) := by
  obtain ⟨n,e,f,l,p,q,z,⟨rfl,rfl,_,k⟩|⟨rfl,rfl,_,k⟩|⟨rfl,rfl,_,k⟩⟩:=c <;> by_cases W:0≤w <;> simp only [MM,cmb,gm,W,↓reduceIte,Nat.reduceEqDiff,add_zero]
  --> n : ℕ;  l : ℝ;  p : 0 ≤ l;  q : 0 ≤ 1 - l;  z : 0 ≤ u;  left✝ : n < 23000
  --> k : u = l * un n + (1 - l) * un (n + 1);  W : 0 ≤ w
  --> ⊢ w * rexp (-a * u) ≤ l * (w * rexp (-a * un n)) + (1 - l) * (w * rexp (-a * un (n + 1)))
  · have:=mul_le_mul_of_nonneg_left (ecv p q (-a) (un n) (un (n+1))) W
    --> this : w * rexp (-a * (l * un n + (1 - l) * un (n + 1))) ≤ w * (l * rexp (-a * un n) + (1 - l) * rexp (-a * un (n + 1)))
    rw [k];/-> ⊢ w * rexp (-a * (l * un n + (1 - l) * un (n + 1))) ≤ … -/ linarith
  --> n : ℕ;  l : ℝ;  p : 0 ≤ l;  q : 0 ≤ 1 - l;  z : 0 ≤ u;  left✝ : n < 23000
  --> k : u = l * un n + (1 - l) * un (n + 1);  W : ¬0 ≤ w
  --> ⊢ w * rexp (-a * u) ≤ l * (w * (rexp (-a * ((un n + un (n + 1)) / 2)) * (1 - a * (un n - (un n + un (n + 1)) / 2)))) + (1 - l) * (w * (rexp (-a * ((un n + un (n + 1)) / 2)) * (1 - a * (un (n + 1) - (un n + un (n + 1)) / 2))))
  · refine (mul_le_mul_of_nonpos_left (etan (-a*((un n+un (n+1))/2)) _) (le_of_not_ge W)).trans (le_of_eq ?_)
    --> ⊢ w * (… * (1 + -a * u - -a * ((un n + un (n + 1)) / 2))) = l * (w * (… * (1 - a * (un n - (un n + un (n + 1)) / 2)))) + (1 - l) * (w * (rexp (-a * ((un n + un (n + 1)) / 2)) * …))
    rw [k];/-> ⊢ w * (… * (1 + -a * (l * un n + (1 - l) * un (n + 1)) - -a * ((un n + un (n + 1)) / 2))) = … -/ ring
  --> n : ℕ;  l : ℝ;  p : 0 ≤ l;  q : 0 ≤ 1 - l;  z : 0 ≤ u;  left✝ : n = 0;  k : u ≤ un n;  W : 0 ≤ w
  --> ⊢ w * rexp (-a * u) ≤ w
  · exact mul_le_of_le_one_right W (exp_le_one_iff.2 (by nlinarith))
  --> n : ℕ;  l : ℝ;  p : 0 ≤ l;  q : 0 ≤ 1 - l;  z : 0 ≤ u;  left✝ : n = 0;  k : u ≤ un n;  W : ¬0 ≤ w
  --> ⊢ w * rexp (-a * u) ≤ w * rexp (-a * un n)
  · exact mul_le_mul_of_nonpos_left (exp_le_exp.2 (by nlinarith)) (le_of_not_ge W)
  --> n : ℕ;  l : ℝ;  p : 0 ≤ l;  q : 0 ≤ 1 - l;  z : 0 ≤ u;  left✝ : n = 23000;  k : un n ≤ u;  W : 0 ≤ w
  --> ⊢ w * rexp (-a * u) ≤ w * rexp (-a * un n)
  · exact mul_le_mul_of_nonneg_left (exp_le_exp.2 (by nlinarith)) W
  --> n : ℕ;  l : ℝ;  p : 0 ≤ l;  q : 0 ≤ 1 - l;  z : 0 ≤ u;  left✝ : n = 23000;  k : un n ≤ u;  W : ¬0 ≤ w
  --> ⊢ w * rexp (-a * u) ≤ 0
  · nlinarith [exp_pos (-a*u)]
def r1 (s:ℕ) (u:ℝ) := ∑ i∈range (rn s),rw0 s i*exp (-ra s i*u)
lemma M1 (k s) : MM c (k*r1 s u) (m1 k s) := by
  simp only [r1,mul_sum,←mul_assoc];/-> ⊢ MM c (∑ x ∈ range (rn s), k * rw0 s x * rexp (-ra s x * u)) (m1 k s) -/ exact .sum fun i=>Mg _ (rap _ _)
lemma M2 (k s t) : MM c (k*rr s t u) (m2 k s t) := by
  simp only [rr,mul_sum];refine .sum fun i=>.sum fun j=>?_
  --> i j : ℕ
  --> ⊢ MM c (k * (rw0 s i * (rw0 t j * ov (ra s i) (ra t j) u))) (gm (k * cwt s t i j) (cat s t i j))
  convert Mg (c:=c) (k*cwt s t i j) (a:=cat s t i j) (by have:=rap s i;have:=rap t j;unfold cat;positivity) using 1
  --> ⊢ k * (rw0 s i * (rw0 t j * ov (ra s i) (ra t j) u)) = k * cwt s t i j * rexp (-cat s t i j * u)
  unfold ov cwt cat;/-> ⊢ k * (rw0 s i * (rw0 t j * (q3 (π / (ra s i + ra t j)) * rexp (-(ra s i * ra t j / (ra s i + ra t j)) * u)))) = k * (rw0 s i * rw0 t j * q3 (π / (ra s i + ra t j))) * rexp (-(ra s i * ra t j / (ra s i + ra t j)) * u) -/ ring
lemma Mn {r:ℝ} (h:0<r) (hu:u=r^2) : MM c (-(1/r)) mneg := by
  obtain ⟨n,e,f,l,p,q,z,⟨rfl,rfl,_,k⟩|⟨rfl,rfl,_,k⟩|⟨rfl,rfl,_,k⟩⟩:=c <;> simp only [MM,cmb,mneg,↓reduceIte,Nat.reduceEqDiff,add_zero]
  --> n : ℕ;  l : ℝ;  p : 0 ≤ l;  q : 0 ≤ 1 - l;  z : 0 ≤ u;  left✝ : n < 23000
  --> k : u = l * un n + (1 - l) * un (n + 1)
  --> ⊢ -(1 / r) ≤ l * (un n / (2 * √(un n) ^ 3) - 3 / (2 * √(un n))) + (1 - l) * (un (n + 1) / (2 * √(un n) ^ 3) - 3 / (2 * √(un n)))
  · have:=sqrt_pos.2 (unp n)
    --> this : 0 < √(un n)
    generalize √(un n)=s at *
    --> s : ℝ;  this : 0 < s
    --> ⊢ -(1 / r) ≤ l * (un n / (2 * s ^ 3) - 3 / (2 * s)) + (1 - l) * (un (n + 1) / (2 * s ^ 3) - 3 / (2 * s))
    have a:u/(2*s^3)-3/(2*s)+1/r=(r-s)^2*(r+2*s)/(2*s^3*r):=by rw [hu];field_simp;/-> ⊢ r * (r ^ 2 - s ^ 2 * 3) + 2 * s ^ 3 = (r - s) ^ 2 * (r + 2 * s) -/ ring
    have b:0≤u/(2*s^3)-3/(2*s)+1/r:=by rw [a];/-> ⊢ 0 ≤ (r - s) ^ 2 * (r + 2 * s) / (2 * s ^ 3 * r) -/ positivity
    rw [k] at b;/-> b : 0 ≤ (l * un n + (1 - l) * un (n + 1)) / (2 * s ^ 3) - 3 / (2 * s) + 1 / r -/ linear_combination b
  --> n : ℕ;  l : ℝ;  p : 0 ≤ l;  q : 0 ≤ 1 - l;  z : 0 ≤ u;  left✝ : n = 0;  k : u ≤ un n
  --> ⊢ -(1 / r) ≤ -(1 / √(un n))
  · exact neg_le_neg (one_div_le_one_div_of_le h (le_sqrt_of_sq_le (hu▸k)))
  --> n : ℕ;  l : ℝ;  p : 0 ≤ l;  q : 0 ≤ 1 - l;  z : 0 ≤ u;  left✝ : n = 23000;  k : un n ≤ u
  --> ⊢ -(1 / r) ≤ 0
  · simp [h.le]
def cap (r:ℝ) := 1/r-0.00001*(1/r^2)
lemma Mc {r:ℝ} (h:0<r) (hu:u=r^2) : MM c (cap r) mcap := by
  have K (s:ℝ) (hs:0<s) : cap r≤|s/2-0.00001| *(1/u)+1/(2*s) := by
    have a:(s/2-0.00001)*(1/r^2)+1/(2*s)-cap r=(r-s)^2/(2*s*r^2):=by unfold cap;field_simp;/-> ⊢ s * (s - 2 * 1e-5) + r ^ 2 - s * 2 * (r - 1e-5) = (r - s) ^ 2 -/ ring
    have b:0≤(r-s)^2/(2*s*r^2):=by positivity
    have:=mul_le_mul_of_nonneg_right (le_abs_self (s/2-0.00001)) (by positivity:0≤1/r^2)
    --> this : (s / 2 - 1e-5) * (1 / r ^ 2) ≤ |s / 2 - 1e-5| * (1 / r ^ 2)
    rw [hu];/-> ⊢ cap r ≤ |s / 2 - 1e-5| * (1 / r ^ 2) + 1 / (2 * s) -/ linarith
  replace K:=K (max √(un c.n) 0.00002) (by positivity)
  --> K : cap r ≤ |max (√(un c.n)) 2e-5 / 2 - 1e-5| * (1 / u) + 1 / (2 * max (√(un c.n)) 2e-5)
  obtain ⟨n,e,f,l,p,q,z,⟨rfl,rfl,_,k⟩|⟨rfl,rfl,_,k⟩|⟨rfl,rfl,_,k⟩⟩:=c <;> simp only [MM,cmb,mcap,↓reduceIte,Nat.reduceEqDiff,add_zero] at K ⊢
  --> n : ℕ;  l : ℝ;  p : 0 ≤ l;  q : 0 ≤ 1 - l;  z : 0 ≤ u;  left✝ : n < 23000
  --> k : u = l * un n + (1 - l) * un (n + 1)
  --> K : cap r ≤ |max (√(un n)) 2e-5 / 2 - 1e-5| * (1 / u) + 1 / (2 * max (√(un n)) 2e-5)
  --> ⊢ cap r ≤ l * (|max (√(un n)) 2e-5 / 2 - 1e-5| * (1 / un n) + 1 / (2 * max (√(un n)) 2e-5)) + (1 - l) * (|max (√(un n)) 2e-5 / 2 - 1e-5| * (1 / un (n + 1)) + 1 / (2 * max (√(un n)) 2e-5))
  · have:=mul_le_mul_of_nonneg_left (icv p q (unp n) (unp (n+1))) (abs_nonneg (max √(un n) 0.00002/2-0.00001))
    --> this : |max (√(un n)) 2e-5 / 2 - 1e-5| * (1 / (l * un n + (1 - l) * un (n + 1))) ≤ |max (√(un n)) 2e-5 / 2 - 1e-5| * (l * (1 / un n) + (1 - l) * (1 / un (n + 1)))
    rw [←k] at this;/-> this : |max (√(un n)) 2e-5 / 2 - 1e-5| * (1 / u) ≤ … -/ linarith
  --> n : ℕ;  l : ℝ;  p : 0 ≤ l;  q : 0 ≤ 1 - l;  z : 0 ≤ u;  left✝ : n = 0;  k : u ≤ un n
  --> K : cap r ≤ |max (√(un n)) 2e-5 / 2 - 1e-5| * (1 / u) + 1 / (2 * max (√(un n)) 2e-5)  ⊢ cap r ≤ 25000
  · rw [cap,←one_div_pow];/-> ⊢ 1 / r - 1e-5 * (1 / r) ^ 2 ≤ 25000 -/ nlinarith [sq_nonneg (1/r-50000)]
  --> n : ℕ;  l : ℝ;  p : 0 ≤ l;  q : 0 ≤ 1 - l;  z : 0 ≤ u;  left✝ : n = 23000;  k : un n ≤ u
  --> K : cap r ≤ |max (√(un n)) 2e-5 / 2 - 1e-5| * (1 / u) + 1 / (2 * max (√(un n)) 2e-5)
  --> ⊢ cap r ≤ |max (√(un n)) 2e-5 / 2 - 1e-5| * (1 / un n) + 1 / (2 * max (√(un n)) 2e-5)
  · have:=unp n
    --> this : 0 < un n
    refine K.trans ?_;/-> ⊢ |max (√(un n)) 2e-5 / 2 - 1e-5| * (1 / u) + 1 / (2 * max (√(un n)) 2e-5) ≤ … -/ gcongr
end
def rad (s:ℕ) (A:Space) := lin (rn s) (rw0 s) fun i=>ga (ra s i) A
lemma dua {s} (he:0<en s) (h:OK (mg s) (ta s)) : Dual (en s) (ta s) (rad s 0) := by
  refine dual _ _ _ (rap s) _ _ he fun u z=>?_
  --> u : ℝ;  z : 0 ≤ u
  --> ⊢ 1 / (u / 2 + en s) ≤ ∑ i ∈ range (rn s), rw0 s i * p3 (π / ra s i) * rexp (-(1 / (4 * ra s i)) * u) + ta s
  obtain ⟨c⟩:=lcx z
  --> c : Lc u
  have a:MM c (1/(u/2+en s)) fun n e=>if e=2 then 1/en s else 1/((if e=3 then un n else un (n+e))/2+en s) := by
    have:=unp c.n
    --> this : 0 < un c.n
    have:=unp (c.n+1)
    --> this : 0 < un (c.n + 1)
    obtain ⟨n,e,f,l,p,q,z,⟨rfl,rfl,_,k⟩|⟨rfl,rfl,_,k⟩|⟨rfl,rfl,_,k⟩⟩:=c <;> dsimp only at * <;> simp only [MM,cmb,↓reduceIte,Nat.reduceEqDiff,add_zero]
    --> n : ℕ;  l : ℝ;  p : 0 ≤ l;  q : 0 ≤ 1 - l;  left✝ : n < 23000
    --> k : u = l * un n + (1 - l) * un (n + 1);  this✝ : 0 < un n;  this : 0 < un (n + 1)
    --> ⊢ 1 / (u / 2 + en s) ≤ l * (1 / (un n / 2 + en s)) + (1 - l) * (1 / (un (n + 1) / 2 + en s))
    · refine le_trans (le_of_eq ?_) (icv p q (by positivity) (by positivity));rw [k];congr 1;/-> ⊢ (l * un n + (1 - l) * un (n + 1)) / 2 + en s = l * (un n / 2 + en s) + (1 - l) * (un (n + 1) / 2 + en s) -/ ring
    --> n : ℕ;  l : ℝ;  p : 0 ≤ l;  q : 0 ≤ 1 - l;  left✝ : n = 0;  k : u ≤ un n;  this✝ : 0 < un n
    --> this : 0 < un (n + 1)  ⊢ 1 / (u / 2 + en s) ≤ 1 / en s
    · gcongr;/-> ⊢ en s ≤ u / 2 + en s -/ linarith
    --> n : ℕ;  l : ℝ;  p : 0 ≤ l;  q : 0 ≤ 1 - l;  left✝ : n = 23000;  k : un n ≤ u;  this✝ : 0 < un n
    --> this : 0 < un (n + 1)  ⊢ 1 / (u / 2 + en s) ≤ 1 / (un n / 2 + en s)
    · gcongr
  have:=(a.add (.sum (N:=rn s) fun i=>Mg (-(rw0 s i*q3 (π/ra s i))) (a:=1/(4*ra s i)) (by have:=rap s i;positivity))).ok h
  --> this : 1 / (u / 2 + en s) + ∑ i ∈ range (rn s), -(rw0 s i * q3 (π / ra s i)) * rexp (-(1 / (4 * ra s i)) * u) ≤ ta s
  simp only [neg_mul,sum_neg_distrib,q3e] at this ⊢;/-> this : 1 / (u / 2 + en s) + -∑ x ∈ range (rn s), rw0 s x * p3 (π / ra s x) * rexp (-(1 / (4 * ra s x) * u)) ≤ ta s  ⊢ 1 / (u / 2 + en s) ≤ ∑ x ∈ range (rn s), rw0 s x * p3 (π / ra s x) * rexp (-(1 / (4 * ra s x) * u)) + ta s -/ linarith
lemma oneD (h:Facts) {r:ℝ} (p:0<r) : rr 0 0 (r^2)-1/r≤ck 0∧cap r-rr 0 1 (r^2)-r1 3 (r^2)≤ck 1∧5*cap r-rr 0 2 (r^2)-r1 7 (r^2)≤ck 2∧r1 6 (r^2)+rr 1 1 (r^2)-1/r≤ck 3∧rr 1 2 (r^2)+2*kap*rr 3 4 (r^2)-5*(1/r)≤ck 4 := by
  obtain ⟨c⟩:=lcx (sq_nonneg r)
  --> c : Lc (r ^ 2)
  have n:=Mn (c:=c) p rfl
  --> n : MM c (-(1 / r)) mneg
  have k:=Mc (c:=c) p rfl
  --> k : MM c (cap r) mcap
  have:=((M2 1 0 0).add n).ok ((And.left h))
  --> this : 1 * rr 0 0 (r ^ 2) + -(1 / r) ≤ ck 0
  have:=((k.add (M2 (-1) 0 1)).add (M1 (-1) 3)).ok ((And.left (And.right h)))
  --> this : cap r + -1 * rr 0 1 (r ^ 2) + -1 * r1 3 (r ^ 2) ≤ ck 1
  have:=((k.sm.add (M2 (-1) 0 2)).add (M1 (-1) 7)).ok ((And.left (And.right (And.right h))))
  --> this : 5 * cap r + -1 * rr 0 2 (r ^ 2) + -1 * r1 7 (r ^ 2) ≤ ck 2
  have:=(((M1 1 6).add (M2 1 1 1)).add n).ok ((And.left (And.right (And.right (And.right h)))))
  --> this : 1 * r1 6 (r ^ 2) + 1 * rr 1 1 (r ^ 2) + -(1 / r) ≤ ck 3
  have:=(((M2 1 1 2).add (M2 (2*kap) 3 4)).add n.sm).ok ((And.left (And.right (And.right (And.right (And.right h))))))
  --> this : 1 * rr 1 2 (r ^ 2) + 2 * kap * rr 3 4 (r ^ 2) + 5 * -(1 / r) ≤ ck 4
  refine ⟨?_,?_,?_,?_,?_⟩<;>linarith
lemma rad_ap (s A x) : rad s A x=r1 s (ds x A) := by simp only [rad,lin_ap,ga_ap (rap _ _),r1]
lemma rad_ip (s t A B) : ip (rad s A) (rad t B)=rr s t (ds A B) := by
  rw [rad,rad,lin_2];simp only [ip_ga (rap _ _) (rap _ _)];/-> ⊢ ∑ x ∈ range (rn s), rw0 s x * ∑ x_1 ∈ range (rn t), rw0 t x_1 * ovl (ra s x) (ra t x_1) (ds A B) = rr s t (ds A B) -/ rfl
def pt (f:ℕ→ℝ) : Space := WithLp.toLp 2 fun k=>f k
def AA (a:Fin 2) := pt (nuc a)
def UU := ∑ a,rad 7 (AA a)
def VV (R:Fin 6→Space) := ∑ a,rad 3 (R a)
def tt (R:Fin 6→Space) := ∑ i,∑ j∈Iio i,r1 6 (ds (R i) (R j))
lemma iio {n} (i:Fin n) (f:Fin n→ℝ) : ∑ j∈Iio i,f j=∑ j,if j< i then f j else 0 := by rw [←sum_filter];congr 1;ext;simp
lemma tri {n} (f:Fin n→Fin n→ℝ) (h:∀ i j,f i j=f j i) : ∑ i,∑ j,f i j=2*∑ i,∑ j∈Iio i,f i j+∑ i,f i i := by
  have this (i j):f i j=(if j< i then f i j else 0)+(if i<j then f j i else 0)+if i=j then f i j else 0 := by have:=h i j;grind
  rw [sum_congr rfl fun i _=>sum_congr rfl fun j _=>this i j]
  simp only [sum_add_distrib,iio,two_mul];congr 1
  · congr 1;exact sum_comm
  · simp
lemma ipss {n m} (s t) (x:Fin n→Space) (y:Fin m→Space) : ip (∑ i,rad s (x i)) (∑ j,rad t (y j))=∑ i,∑ j,rr s t (ds (x i) (y j)) := by
  simp only [map_sum,LinearMap.sum_apply,rad_ip];/-> ⊢ ∑ x_1, ∑ x_2, rr s t (ds (x x_2) (y x_1)) = ∑ i, ∑ j, rr s t (ds (x i) (y j)) -/ exact sum_comm
def qq (i:Fin 22) := ch (lab i)
lemma pot (x) : particles.potential x=∑ i,((∑ j∈Iio i,qq i*qq j*(1/‖x i-x j‖))+∑ a,qq i*5*(1/‖x i-AA a‖))+rep := by
  have n:nuclei=[(5,AA 0),(5,AA 1)] := by
    unfold nuclei AA pt;/-> ⊢ [(5, !₂[4e-3, 0, 2.831]), (5, !₂[-4e-3, 0, -2.763])] = [(5, WithLp.toLp 2 fun k => nuc ↑0 ↑k), (5, WithLp.toLp 2 fun k => nuc ↑1 ↑k)] -/ congr <;> ext k <;> fin_cases k <;> simp [nuc]
  have q:particles.potential=(moving 22 0 qq 0 [] nuclei).potential := by
    have:qq=![-1,-1,-1,-1,-1,-1,-1,-1,-1,-1,-1,-1,-1,-1,-1,-1,1,1,1,1,1,1]:=by ext i;/-> i : Fin 22  ⊢ qq i = ![-1, -1, -1, -1, -1, -1, -1, -1, -1, -1, -1, -1, -1, -1, -1, -1, 1, 1, 1, 1, 1, 1] i -/ fin_cases i<;>rfl
    rw [this];/-> ⊢ particles.potential = (moving 22 0 ![-1, -1, -1, -1, -1, -1, -1, -1, -1, -1, -1, -1, -1, -1, -1, -1, 1, 1, 1, 1, 1, 1] 0 [] nuclei).potential -/ rfl
  have r:rep=25/√(ds (AA 0) (AA 1)):=rfl
  rw [q,r,ds_n,n];/-> ⊢ (moving 22 0 qq 0 [] [(5, AA 0), (5, AA 1)]).potential x = … + 25 / √(‖AA 0 - AA 1‖ ^ 2) -/ norm_num [moving,nuclearRepulsion,div_eq_mul_inv]
lemma pot2 (x:Cf 16) (R:Cf 6) : particles.potential (ap x R)=∑ i,∑ j∈Iio i,1/‖x i-x j‖+∑ i,∑ j∈Iio i,1/‖R i-R j‖-∑ i,∑ j,1/‖x i-R j‖-5*∑ i,∑ a,1/‖x i-AA a‖+5*∑ i,∑ a,1/‖R i-AA a‖+rep := by
  have s (f:Fin 22→ℝ) : ∑ i,f i=∑ i:Fin 16,f (i.castAdd 6)+∑ i:Fin 6,f (i.natAdd 16) := Fin.sum_univ_add (a:=16) (b:=6) f
  have a (i:Fin 16):qq (i.castAdd 6)= -1:=by fin_cases i<;>rfl
  have b (i:Fin 6):qq (i.natAdd 16)=1:=by fin_cases i<;>rfl
  have c:∀ (i:Fin 16) (j:Fin 6),@LT.lt (Fin 22) _ (i.castAdd 6) (j.natAdd 16):=by decide
  --> c : ∀ (i : Fin 16) (j : Fin 6), Fin.castAdd 6 i < Fin.natAdd 16 j
  have d (i j):=(c i j).not_gt
  --> d : ∀ (i : Fin 16) (j : Fin 6), ¬Fin.natAdd 16 j < Fin.castAdd 6 i
  have e:∀ i j:Fin 16,@LT.lt (Fin 22) _ (i.castAdd 6) (j.castAdd 6)↔i<j:=fun _ _=>Iff.rfl
  --> e : ∀ (i j : Fin 16), Fin.castAdd 6 i < Fin.castAdd 6 j ↔ i < j
  have f:∀ i j:Fin 6,@LT.lt (Fin 22) _ (i.natAdd 16) (j.natAdd 16)↔i<j:=by decide
  --> f : ∀ (i j : Fin 6), Fin.natAdd 16 i < Fin.natAdd 16 j ↔ i < j
  rw [pot,sum_comm (f:=fun i j=>1/‖x i-R j‖)]
  --> ⊢ ∑ i, (∑ j < i, qq i * qq j * (1 / ‖ap x R i - ap x R j‖) + ∑ a, qq i * 5 * (1 / ‖ap x R i - AA a‖)) + rep = … - ∑ y, ∑ x_1, 1 / ‖x x_1 - R y‖ - 5 * ∑ i, ∑ a, 1 / ‖x i - AA a‖ + 5 * ∑ i, ∑ a, 1 / ‖R i - AA a‖ + rep
  simp only [iio,s,a,b,c,d,e,f,ap,Fin.append_left,Fin.append_right,if_true,if_false,neg_mul,one_mul,neg_neg,sum_add_distrib,sum_neg_distrib,←mul_sum,sum_const_zero,norm_sub_rev (R _) (x _)]
  ring
def hy (R:Cf 6) (y:Space) := ∑ j,1/‖y-R j‖^2+5*∑ a,1/‖y-AA a‖^2
lemma onsa (h:Facts) (x:Cf 16) (R:Cf 6) (p:∀ i j,j≠i→ap x R i≠ap x R j) (q:∀ i a,ap x R i≠AA a) : ons+tt R+2*kap*ip (VV R) (∑ a,rad 4 (AA a))-∑ i,(UU (x i)+VV R (x i)+0.00001*hy R (x i))≤particles.potential (ap x R) := by
  have o {A B:Space} (k:A≠B):=oneD h (norm_sub_pos_iff.2 k)
  --> o : ∀ {A B : Space}, A ≠ B → rr 0 0 (‖A - B‖ ^ 2) - 1 / ‖A - B‖ ≤ ck 0 ∧ cap ‖A - B‖ - rr 0 1 (‖A - B‖ ^ 2) - r1 3 (‖A - B‖ ^ 2) ≤ ck 1 ∧ 5 * cap ‖A - B‖ - rr 0 2 (‖A - B‖ ^ 2) - r1 7 (‖A - B‖ ^ 2) ≤ ck 2 ∧ r1 6 (‖A - B‖ ^ 2) + rr 1 1 (‖A - B‖ ^ 2) - 1 / ‖A - B‖ ≤ ck 3 ∧ rr 1 2 (‖A - B‖ ^ 2) + 2 * kap * rr 3 4 (‖A - B‖ ^ 2) - 5 * (1 / ‖A - B‖) ≤ ck 4
  have X (i):x i=ap x R (i.castAdd 6):=(Fin.append_left ..).symm
  have Y (i):R i=ap x R (i.natAdd 16):=(Fin.append_right ..).symm
  have a:=sum_le_sum (s:=univ) fun i _=>sum_le_sum (s:=Iio i) fun j k=>(@o (x i) (x j) (by rw [X,X];apply p;simpa [Fin.ext_iff] using (mem_Iio.1 k).ne)).1
  --> a : ∑ i, ∑ i_1 < i, (rr 0 0 (‖x i - x i_1‖ ^ 2) - 1 / ‖x i - x i_1‖) ≤ ∑ i, ∑ i < i, ck 0
  have b:=sum_le_sum (s:=univ) fun i _=>sum_le_sum (s:=univ) fun j _=>(@o (x i) (R j) (by rw [X,Y];apply p;simp [Fin.ext_iff];omega)).2.1
  --> b : ∑ i, ∑ i_1, (cap ‖x i - R i_1‖ - rr 0 1 (‖x i - R i_1‖ ^ 2) - r1 3 (‖x i - R i_1‖ ^ 2)) ≤ ∑ i, ∑ i, ck 1
  have c:=sum_le_sum (s:=univ) fun i _=>sum_le_sum (s:=univ) fun j _=>(@o (x i) (AA j) (by rw [X];apply q)).2.2.1
  --> c : ∑ i, ∑ i_1, (5 * cap ‖x i - AA i_1‖ - rr 0 2 (‖x i - AA i_1‖ ^ 2) - r1 7 (‖x i - AA i_1‖ ^ 2)) ≤ ∑ i, ∑ i, ck 2
  have d:=sum_le_sum (s:=univ) fun i _=>sum_le_sum (s:=Iio i) fun j k=>(@o (R i) (R j) (by rw [Y,Y];apply p;simpa [Fin.ext_iff] using (mem_Iio.1 k).ne)).2.2.2.1
  --> d : ∑ i, ∑ i_1 < i, (r1 6 (‖R i - R i_1‖ ^ 2) + rr 1 1 (‖R i - R i_1‖ ^ 2) - 1 / ‖R i - R i_1‖) ≤ ∑ i, ∑ i < i, ck 3
  have e:=sum_le_sum (s:=univ) fun i _=>sum_le_sum (s:=univ) fun j _=>(@o (R i) (AA j) (by rw [Y];apply q)).2.2.2.2
  --> e : ∑ i, ∑ i_1, (rr 1 2 (‖R i - AA i_1‖ ^ 2) + 2 * kap * rr 3 4 (‖R i - AA i_1‖ ^ 2) - 5 * (1 / ‖R i - AA i_1‖)) ≤ ∑ i, ∑ i, ck 4
  have k (a b c:S):0≤ ip a a+ip b b+ip c c+2*(-ip a b-ip a c+ip b c) := by
    have:=ip_nn (b+c-a)
    --> this : 0 ≤ (ip (b + c - a)) (b + c - a)
    simp only [map_add,map_sub,LinearMap.sub_apply,LinearMap.add_apply] at this;/-> this : 0 ≤ (ip b) b + (ip c) b - (ip a) b + ((ip b) c + (ip c) c - (ip a) c) - ((ip b) a + (ip c) a - (ip a) a) -/ linarith [ip_c a b,ip_c a c,ip_c b c]
  replace k:=k (∑ i,rad 0 (x i)) (∑ i,rad 1 (R i)) (∑ i,rad 2 (AA i))
  --> k : 0 ≤ (ip (∑ i, rad 0 (x i))) (∑ i, rad 0 (x i)) + (ip (∑ i, rad 1 (R i))) (∑ i, rad 1 (R i)) + (ip (∑ i, rad 2 (AA i))) (∑ i, rad 2 (AA i)) + 2 * (-(ip (∑ i, rad 0 (x i))) (∑ i, rad 1 (R i)) - (ip (∑ i, rad 0 (x i))) (∑ i, rad 2 (AA i)) + (ip (∑ i, rad 1 (R i))) (∑ i, rad 2 (AA i)))
  have n:nn 2=∑ a,∑ b,rr 2 2 (ds (AA a) (AA b)):=by simp only [nn,sum_range];/-> ⊢ ∑ i, ∑ i_1, rr 2 2 ((nuc (↑i) 0 - nuc (↑i_1) 0) ^ 2 + (nuc (↑i) 1 - nuc (↑i_1) 1) ^ 2 + (nuc (↑i) 2 - nuc (↑i_1) 2) ^ 2) = ∑ a, ∑ b, rr 2 2 (ds (AA a) (AA b)) -/ rfl
  simp only [ipss] at k
  --> k : 0 ≤ ∑ i, ∑ j, rr 0 0 (ds (x i) (x j)) + ∑ i, ∑ j, rr 1 1 (ds (R i) (R j)) + ∑ i, ∑ j, rr 2 2 (ds (AA i) (AA j)) + 2 * (-∑ i, ∑ j, rr 0 1 (ds (x i) (R j)) - ∑ i, ∑ j, rr 0 2 (ds (x i) (AA j)) + ∑ i, ∑ j, rr 1 2 (ds (R i) (AA j)))
  rw [tri (fun i j=>rr 0 0 _) (fun i j=>by rw [ds_c]),tri (fun i j=>rr 1 1 _) (fun i j=>by rw [ds_c])] at k
  --> k : 0 ≤ 2 * ∑ i, ∑ j < i, rr 0 0 (ds (x i) (x j)) + ∑ i, rr 0 0 (ds (x i) (x i)) + (2 * ∑ i, ∑ j < i, rr 1 1 (ds (R i) (R j)) + ∑ i, rr 1 1 (ds (R i) (R i))) + ∑ i, ∑ j, rr 2 2 (ds (AA i) (AA j)) + …
  have c1:∑ i:Fin 16,∑ j∈Iio i,ck 0=120*ck 0:=by simp [Fin.sum_univ_succ];ring
  have c2:∑ i:Fin 6,∑ j∈Iio i,ck 3=15*ck 3:=by simp [Fin.sum_univ_succ];/-> ⊢ ck 3 + ((1 + 1) * ck 3 + ((1 + 1 + 1) * ck 3 + ((1 + 1 + 1 + 1) * ck 3 + (1 + 1 + 1 + 1 + 1) * ck 3))) = 15 * ck 3 -/ ring
  rw [c1] at a;rw [c2] at d
  --> a : ∑ i, ∑ i_1 < i, (rr 0 0 (‖x i - x i_1‖ ^ 2) - 1 / ‖x i - x i_1‖) ≤ 120 * ck 0
  --> d : ∑ i, ∑ i_1 < i, (r1 6 (‖R i - R i_1‖ ^ 2) + rr 1 1 (‖R i - R i_1‖ ^ 2) - 1 / ‖R i - R i_1‖) ≤ 15 * ck 3
  rw [pot2,ons,n,VV,ipss]
  simp only [ds_s] at k
  --> k : 0 ≤ … + ∑ x, rr 0 0 0 + (… + ∑ x, rr 1 1 0) + ∑ i, ∑ j, rr 2 2 (ds (AA i) (AA j)) + …  ⊢ (long)
  simp only [tt,UU,hy,sum_ap,rad_ap,cap,ds_n,sum_add_distrib,sum_sub_distrib,←mul_sum,sum_const,card_univ,Fintype.card_fin,nsmul_eq_mul,Nat.cast_ofNat] at a b c d e k ⊢
  --> a : ∑ x_1, ∑ x_2 < x_1, rr 0 0 (‖x x_1 - x x_2‖ ^ 2) - ∑ x_1, ∑ x_2 < x_1, 1 / ‖x x_1 - x x_2‖ ≤ 120 * ck 0
  --> b : ∑ x_1, ∑ x_2, 1 / ‖x x_1 - R x_2‖ - 1e-5 * ∑ i, ∑ i_1, 1 / ‖x i - R i_1‖ ^ 2 - ∑ x_1, ∑ x_2, rr 0 1 (‖x x_1 - R x_2‖ ^ 2) - ∑ x_1, ∑ x_2, r1 3 (‖x x_1 - R x_2‖ ^ 2) ≤ 6 * (16 * ck 1)
  --> c : 5 * (∑ x_1, ∑ x_2, 1 / ‖x x_1 - AA x_2‖ - 1e-5 * ∑ i, ∑ i_1, 1 / ‖x i - AA i_1‖ ^ 2) - ∑ x_1, ∑ x_2, rr 0 2 (‖x x_1 - AA x_2‖ ^ 2) - ∑ x_1, ∑ x_2, r1 7 (‖x x_1 - AA x_2‖ ^ 2) ≤ 2 * (16 * ck 2)
  --> d : ∑ x, ∑ x_1 < x, r1 6 (‖R x - R x_1‖ ^ 2) + ∑ x, ∑ x_1 < x, rr 1 1 (‖R x - R x_1‖ ^ 2) - ∑ x, ∑ x_1 < x, 1 / ‖R x - R x_1‖ ≤ 15 * ck 3
  --> e : ∑ x, ∑ x_1, rr 1 2 (‖R x - AA x_1‖ ^ 2) + 2 * kap * ∑ i, ∑ i_1, rr 3 4 (‖R i - AA i_1‖ ^ 2) - 5 * ∑ i, ∑ i_1, 1 / ‖R i - AA i_1‖ ≤ 2 * (6 * ck 4)
  --> k : 0 ≤ 2 * ∑ x_1, ∑ x_2 < x_1, rr 0 0 (‖x x_1 - x x_2‖ ^ 2) + 16 * rr 0 0 0 + (2 * ∑ x, ∑ x_1 < x, rr 1 1 (‖R x - R x_1‖ ^ 2) + 6 * rr 1 1 0) + ∑ x, ∑ x_1, rr 2 2 (‖AA x - AA x_1‖ ^ 2) + 2 * (-∑ x_1, ∑ x_2, rr 0 1 (‖x x_1 - R x_2‖ ^ 2) - ∑ x_1, ∑ x_2, rr 0 2 (‖x x_1 - AA x_2‖ ^ 2) + ∑ x, ∑ x_1, rr 1 2 (‖R x - AA x_1‖ ^ 2))
  --> ⊢ (long)
  linarith
end Z
end

noncomputable section
open MeasureTheory Real Filter Topology
open Finset hiding inf sup
namespace Z
open Numerics
lemma GGl (K f g) : GG K f g=ip (cv f K) g := rfl
lemma ip_ml (f g h:S) : ip f (ml g h)=ip (ml f g) h := by simp only [ip_ap,ml_ap,mul_assoc]
lemma mlc (f g) : ml f g=ml g f := by ext;simp [mul_comm]
lemma ipg3 {a p q:ℝ} (ha:0<a) (hp:0<p) (hq:0<q) (A B C) : ip (ga a A) (ml (ga p B) (ga q C))=p3 (π/(a+(p+q)))*exp (-(a*p*ds A B+p*q*ds B C+a*q*ds A C)/(a+(p+q))) := by
  rw [ml_ga hp hq,map_smul,ip_ga ha (add_pos hp hq),ovl,stew hp hq,smul_eq_mul,mul_left_comm,←exp_add];congr 2;field_simp;/-> ⊢ -(p * q * ds B C * (a + (p + q))) + -(a * ((p + q) * (p * ds A B + q * ds A C) - p * q * ds B C)) = -((p + q) * (p * (a * ds A B + q * ds B C) + q * a * ds A C)) -/ ring
def WW (b c u v t:ℝ) (B C:Space) : S := (p3 (π^2/ze b c u v t)*exp (-(b*c*v/ze b c u v t)*ds B C))•ml (ga (zb b c u v t) B) (ga (zc b c u v t) C)
lemma trg {a b c u v t:ℝ} (ha:0<a) (hb:0<b) (hc:0<c) (hu:0<u) (hv:0<v) (ht:0<t) (B C) : (∀ x,GG (ga v 0) (ml (ga b B) (ga u x)) (ml (ga c C) (ga t x))=WW b c u v t B C x)∧(∀ A,ip (ga a A) (WW b c u v t B C)=zw a b c u v t*(exp (-zx a b c u v t*ds A B)*exp (-zy a b c u v t*ds B C)*exp (-zz a b c u v t*ds A C)))∧0≤zw a b c u v t∧0<zx a b c u v t∧0<zy a b c u v t∧0<zz a b c u v t := by
  have e:0<ze b c u v t:=by unfold ze;/-> ⊢ 0 < (b + u) * (c + t) + v * (b + u + (c + t)) -/ positivity
  have p:0<zb b c u v t:=by unfold zb;/-> ⊢ 0 < b * (u * (c + t) + v * (u + t)) / ze b c u v t -/ positivity
  have q:0<zc b c u v t:=by unfold zc;/-> ⊢ 0 < c * (t * (b + u) + v * (u + t)) / ze b c u v t -/ positivity
  refine ⟨fun x=>?_,fun A=>?_,?_,?_,?_,?_⟩
  --> x : Space  ⊢ ((GG (ga v 0)) ((ml (ga b B)) (ga u x))) ((ml (ga c C)) (ga t x)) = (WW b c u v t B C) x
  · rw [GGl,ml_ga hb hu,ml_ga hc ht]
    --> ⊢ (ip ((cv (rexp (-(b * u / (b + u)) * ds B x) • ga (b + u) (mid b u B x))) (ga v 0))) (rexp (-(c * t / (c + t)) * ds C x) • ga (c + t) (mid c t C x)) = (WW b c u v t B C) x
    simp only [map_smul,LinearMap.smul_apply,smul_eq_mul,GG_ga (add_pos hb hu) (add_pos hc ht) hv,WW,SchwartzMap.smul_apply,ml_ap,ga_ap p,ga_ap q]
    --> ⊢ rexp (-(c * t / (c + t)) * ds C x) * (rexp (-(b * u / (b + u)) * ds B x) * (p3 (π ^ 2 / ((b + u) * (c + t) + v * (b + u + (c + t)))) * rexp (-((b + u) * (c + t) * ds (mid b u B x) (mid c t C x)) * v / ((b + u) * (c + t) + v * (b + u + (c + t)))))) = p3 (π ^ 2 / ze b c u v t) * rexp (-(b * c * v / ze b c u v t) * ds B C) * (rexp (-zb b c u v t * ds x B) * rexp (-zc b c u v t * ds x C))
    have d:ds (mid b u B x) (mid c t C x)=b/(b+u)*(c/(c+t))*ds B C+(b/(b+u)-c/(c+t))*(b/(b+u)*ds x B-c/(c+t)*ds x C):=by
      simp only [ds,mid];field_simp;ring
    have k (P a b c d e f:ℝ) (h:a+b+c=d+e+f):exp a*(exp b*(P*exp c))=P*exp d*(exp e*exp f):=by
      have:=congrArg exp h
      --> this : rexp (a + b + c) = rexp (d + e + f)
      simp only [exp_add] at this;/-> this : rexp a * rexp b * rexp c = rexp d * rexp e * rexp f -/ linear_combination P*this
    apply k;rw [d,ds_c B x,ds_c C x];unfold zb zc ze;field_simp;/-> ⊢ (-(c * t * ds x C * (b + u)) + -((c + t) * b * u * ds x B)) * ((c + t) * (b + u) + v * (b + u + (c + t))) + -((c * (c + t) * b * (b + u) * ds B C + ((c + t) * b - c * (b + u)) * ((c + t) * b * ds x B - c * ds x C * (b + u))) * v) = (c + t) * (b + u) * (b * (-(c * ds B C * v) + -(ds x B * ((c + t) * u + v * (u + t)))) + -(c * ds x C * (t * (b + u) + v * (u + t)))) -/ ring
  --> A : Space
  --> ⊢ (ip (ga a A)) (WW b c u v t B C) = zw a b c u v t * (rexp (-zx a b c u v t * ds A B) * rexp (-zy a b c u v t * ds B C) * rexp (-zz a b c u v t * ds A C))
  · rw [WW,map_smul,ipg3 ha p q,smul_eq_mul,mul_mul_mul_comm]
    --> ⊢ p3 (π ^ 2 / ze b c u v t) * p3 (π / (a + (zb b c u v t + zc b c u v t))) * (rexp (-(b * c * v / ze b c u v t) * ds B C) * rexp (-(a * zb b c u v t * ds A B + zb b c u v t * zc b c u v t * ds B C + a * zc b c u v t * ds A C) / (a + (zb b c u v t + zc b c u v t)))) = …
    simp only [←exp_add,zw,zx,zy,zz,q3e];congr 2;/-> ⊢ -(b * c * v / ze b c u v t) * ds B C + … / (a + (zb b c u v t + zc b c u v t)) = -(a * zb b c u v t / (a + (zb b c u v t + zc b c u v t))) * ds A B + -(b * c * v / ze b c u v t + zb b c u v t * zc b c u v t / (a + (zb b c u v t + zc b c u v t))) * ds B C + -(a * zc b c u v t / (a + (zb b c u v t + zc b c u v t))) * ds A C -/ ring
  --> ⊢ 0 ≤ zw a b c u v t
  all_goals simp only [zw,zx,zy,zz,q3];positivity
def av (R:Cf 6) (f:ℝ→ℝ) := (∑ i,∑ j∈Iio i,f (ds (R i) (R j)))/15
lemma av2 (R f) : av R f=(∑ i,∑ j,if i=j then 0 else f (ds (R i) (R j)))/30 := by
  rw [tri _ (fun i j=>by rw [ds_c];simp only [eq_comm]),av]
  --> ⊢ (∑ i, ∑ j < i, f (ds (R i) (R j))) / 15 = ((2 * ∑ i, ∑ j < i, …) + ∑ i, if i = i then 0 else f (ds (R i) (R i))) / 30
  rw [sum_congr rfl fun i _=>sum_congr rfl fun j k=>if_neg (mem_Iio.1 k).ne'];simp;/-> ⊢ (∑ i, ∑ j < i, f (ds (R i) (R j))) / 15 = (2 * ∑ i, ∑ j < i, f (ds (R i) (R j))) / 30 -/ ring
lemma phb {x y z:ℝ} (hx:0<x) (hy:0<y) (hz:0<z) (R:Cf 6) : ∑ i,∑ j,∑ k,exp (-x*ds (R i) (R j))*exp (-y*ds (R j) (R k))*exp (-z*ds (R i) (R k))≤av R (ph x y z) := by
  obtain ⟨E,hE⟩:∃ E:ℝ→Fin 6→Fin 6→ℝ,∀ x i j,exp (-x*ds (R i) (R j))=E x i j:=⟨_,fun _ _ _=>rfl⟩
  have d (x i):E x i i=1:=by simp [←hE,ds_s]
  have s (x i j):E x i j=E x j i:=by rw [←hE,ds_c,hE]
  let P (i j):=E x i j*E y i j*E z i j
  obtain ⟨a,b,K⟩:∃ a b,∀ i j k,E x i j*E y j k*E z i k≤a*P i j+b*P j k+(1-a-b)*P i k := by
    refine ⟨x/(x+y+z),y/(x+y+z),fun i j k=>?_⟩
    --> i j k : Fin 6
    --> ⊢ E x i j * E y j k * E z i k ≤ x / (x + y + z) * P i j + y / (x + y + z) * P j k + (1 - x / (x + y + z) - y / (x + y + z)) * P i k
    rw [show 1-x/(x+y+z)-y/(x+y+z)=z/(x+y+z) by field_simp;/-> ⊢ x + y + z - x - y = z -/ ring]
    --> ⊢ E x i j * E y j k * E z i k ≤ x / (x + y + z) * P i j + y / (x + y + z) * P j k + z / (x + y + z) * P i k
    simp only [P,←hE,←exp_add]
    --> ⊢ rexp (-x * ds (R i) (R j) + -y * ds (R j) (R k) + -z * ds (R i) (R k)) ≤ x / (x + y + z) * rexp (-x * ds (R i) (R j) + -y * ds (R i) (R j) + -z * ds (R i) (R j)) + y / (x + y + z) * rexp (-x * ds (R j) (R k) + -y * ds (R j) (R k) + -z * ds (R j) (R k)) + z / (x + y + z) * rexp (-x * ds (R i) (R k) + -y * ds (R i) (R k) + -z * ds (R i) (R k))
    generalize ds (R i) (R j)=u,ds (R j) (R k)=v,ds (R i) (R k)=w
    --> u v w : ℝ
    --> ⊢ rexp (-x * u + -y * v + -z * w) ≤ x / (x + y + z) * rexp (-x * u + -y * u + -z * u) + y / (x + y + z) * rexp (-x * v + -y * v + -z * v) + z / (x + y + z) * rexp (-x * w + -y * w + -z * w)
    have t (c:ℝ) (h:0<c) (r):=mul_le_mul_of_nonneg_left (etan (-x*u+-y*v+-z*w) r) (by positivity:0≤c/(x+y+z))
    --> t : ∀ (c : ℝ), 0 < c → ∀ (r : ℝ), c / (x + y + z) * (rexp (-x * u + -y * v + -z * w) * (1 + r - (-x * u + -y * v + -z * w))) ≤ c / (x + y + z) * rexp r
    refine le_trans (le_of_eq ?_) (add_le_add (add_le_add (t x hx _) (t y hy _)) (t z hz _))
    --> ⊢ rexp (-x * u + -y * v + -z * w) = x / (x + y + z) * (rexp (-x * u + -y * v + -z * w) * (1 + (-x * u + -y * u + -z * u) - (-x * u + -y * v + -z * w))) + y / (x + y + z) * (rexp (-x * u + -y * v + -z * w) * (1 + (-x * v + -y * v + -z * v) - (-x * u + -y * v + -z * w))) + z / (x + y + z) * (rexp (-x * u + -y * v + -z * w) * (1 + (-x * w + -y * w + -z * w) - (-x * u + -y * v + -z * w)))
    generalize exp _=e;field_simp;/-> e : ℝ  ⊢ e * (x + y + z) = e * (x * (1 + u * (-x + -y + -z) - (-(x * u) + -(y * v) + -(z * w))) + y * (1 + (-x + -y + -z) * v - (-(x * u) + -(y * v) + -(z * w))) + z * (1 + (-x + -y + -z) * w - (-(x * u) + -(y * v) + -(z * w)))) -/ ring
  simp only [av2,ph,hE]
  --> ⊢ ∑ x_1, ∑ x_2, ∑ x_3, E x x_1 x_2 * E y x_2 x_3 * E z x_1 x_3 ≤ (∑ x_1, ∑ x_2, if x_1 = x_2 then 0 else 6 + 30 * (E x x_1 x_2 * E y x_1 x_2 + E y x_1 x_2 * E z x_1 x_2 + E x x_1 x_2 * E z x_1 x_2) + 120 * (E x x_1 x_2 * E y x_1 x_2 * E z x_1 x_2)) / 30
  have L (i j k):E x i j*E y j k*E z i k≤ if i=j then (if j=k then 1 else E y j k*E z j k) else if j=k then E x i j*E z i j else if i=k then E x i j*E y i j else a*P i j+b*P j k+(1-a-b)*P i k := by
    split_ifs with p q q r
    --> p : i = j;  q : j = k  ⊢ E x i j * E y j k * E z i k ≤ 1
    · simp [p,q,d]
    --> p : i = j;  q : ¬j = k  ⊢ E x i j * E y j k * E z i k ≤ E y j k * E z j k
    · simp [p,d]
    --> p : ¬i = j;  q : j = k  ⊢ E x i j * E y j k * E z i k ≤ E x i j * E z i j
    · simp [q,d]
    --> p : ¬i = j;  q : ¬j = k;  r : i = k  ⊢ E x i j * E y j k * E z i k ≤ E x i j * E y i j
    · simp [r,d,s y j k]
    --> p : ¬i = j;  q : ¬j = k;  r : ¬i = k
    --> ⊢ E x i j * E y j k * E z i k ≤ a * P i j + b * P j k + (1 - a - b) * P i k
    · apply K
  refine (sum_le_sum fun i _=>sum_le_sum fun j _=>sum_le_sum fun k _=>L i j k).trans (le_of_eq ?_)
  --> ⊢ (∑ i, ∑ i_1, ∑ i_2, if i = i_1 then if i_1 = i_2 then 1 else E y i_1 i_2 * E z i_1 i_2 else if i_1 = i_2 then E x i i_1 * E z i i_1 else if i = i_2 then E x i i_1 * E y i i_1 else a * P i i_1 + b * P i_1 i_2 + (1 - a - b) * P i i_2) = …
  simp only [Fin.sum_univ_six,Fin.reduceEq,↓reduceIte,P];ring
def CA (f:ℝ→ℝ) := Antitone f∧ConvexOn ℝ .univ f
lemma CA.c (c) : CA fun _=>c := ⟨antitone_const,convexOn_const _ convex_univ⟩
lemma CA.add {f g} (a:CA f) (b:CA g) : CA fun u=>f u+g u := ⟨a.1.add b.1,a.2.add b.2⟩
lemma CA.sm {f c} (a:CA f) (h:0≤c) : CA fun u=>c*f u := ⟨a.1.const_mul h,a.2.smul h⟩
lemma CA.e {a:ℝ} (h:a≤0) : CA fun u=>exp (a*u) := ⟨fun x y k=>exp_le_exp.2 (by nlinarith),convex_univ,fun x _ y _ l m p q r=>by
  --> ⊢ (fun u => rexp (a * u)) (l • x + m • y) ≤ l • (fun u => rexp (a * u)) x + m • (fun u => rexp (a * u)) y
  obtain rfl:m=1-l:=by linarith
  --> ⊢ (fun u => rexp (a * u)) (l • x + (1 - l) • y) ≤ l • (fun u => rexp (a * u)) x + (1 - l) • (fun u => rexp (a * u)) y
  exact ecv p q _ _ _⟩
def Bd (R:Cf 6) (x:ℝ) (f:ℝ→ℝ) := CA f∧x≤av R f
lemma Bd.sum {R n} {w x:ℕ→ℝ} {f:ℕ→ℝ→ℝ} (p:∀ i<n,0≤w i) (h:∀ i,Bd R (x i) (f i)) : Bd R (∑ i∈range n,w i*x i) fun u=>∑ i∈range n,w i*f i u := by
  induction n with
  --> p : ∀ i < 0, 0 ≤ w i  ⊢ Bd R (∑ i ∈ range 0, w i * x i) fun u => ∑ i ∈ range 0, w i * f i u
  | zero => exact ⟨.c 0,by simp [av]⟩
  | succ n ih =>
    --> ih : (∀ i < n, 0 ≤ w i) → Bd R (∑ i ∈ range n, w i * x i) fun u => ∑ i ∈ range n, w i * f i u
    --> p : ∀ i < n + 1, 0 ≤ w i
    --> ⊢ Bd R (∑ i ∈ range (n + 1), w i * x i) fun u => ∑ i ∈ range (n + 1), w i * f i u
    have a:=ih fun i k=>p i (by omega)
    --> a : Bd R (∑ i ∈ range n, w i * x i) fun u => ∑ i ∈ range n, w i * f i u
    have q:=p n (by omega)
    --> q : 0 ≤ w n
    simp only [sum_range_succ]
    --> ⊢ Bd R (∑ i ∈ range n, w i * x i + w n * x n) fun u => ∑ i ∈ range n, w i * f i u + w n * f n u
    refine ⟨a.1.add ((h n).1.sm q),(add_le_add a.2 (mul_le_mul_of_nonneg_left (h n).2 q)).trans (le_of_eq ?_)⟩
    --> ⊢ (av R fun u => ∑ i ∈ range n, w i * f i u) + w n * av R (f n) = av R …
    simp only [av,sum_add_distrib,←mul_sum];/-> ⊢ (∑ x, ∑ x_1 < x, ∑ i ∈ range n, w i * f i (ds (R x) (R x_1))) / 15 + w n * ((∑ i, ∑ j < i, f n (ds (R i) (R j))) / 15) = (∑ x, ∑ x_1 < x, ∑ i ∈ range n, w i * f i (ds (R x) (R x_1)) + w n * ∑ i, ∑ i_1 < i, f n (ds (R i) (R i_1))) / 15 -/ ring
def TB (R:Cf 6) (F:Space→ℝ) (f:ℝ→ℝ) := ∃ W:S,(∀ x,F x=W x)∧Bd R (ip (VV R) W) f
lemma lin_cv (n c u f g) : GG (lin n c u) f g=∑ i∈range n,c i*GG (u i) f g := by simp only [GGl];/-> ⊢ (ip ((cv f) (lin n c u))) g = ∑ i ∈ range n, c i * (ip ((cv f) (u i))) g -/ rw [lin_m,lin_l]
lemma GG2 (K n c u m d v) : GG K (lin n c u) (lin m d v)=∑ i∈range n,c i*∑ j∈range m,d j*GG K (u i) (v j) := by simp only [GGl,cv_c _ K];/-> ⊢ (ip ((cv K) (lin n c u))) (lin m d v) = ∑ x ∈ range n, c x * ∑ x_1 ∈ range m, d x_1 * (ip ((cv K) (u x))) (v x_1) -/ rw [lin_m,lin_2]
lemma TB.sum {R n} {w:ℕ→ℝ} {F:ℕ→Space→ℝ} {f:ℕ→ℝ→ℝ} (p:∀ i<n,0≤w i) (h:∀ i,TB R (F i) (f i)) : TB R (fun x=>∑ i∈range n,w i*F i x) fun u=>∑ i∈range n,w i*f i u := by
  choose W a b using h
  --> W : ℕ → S;  a : ∀ (i : ℕ) (x : Space), F i x = (W i) x;  b : ∀ (i : ℕ), Bd R ((ip (VV R)) (W i)) (f i)
  exact ⟨lin n w W,by simp [lin_ap,a],by rw [lin_r];/-> ⊢ Bd R (∑ i ∈ range n, w i * (ip (VV R)) (W i)) fun u => ∑ i ∈ range n, w i * f i u -/ exact .sum p b⟩
lemma swp (n m) (a b:ℕ→ℝ) (f:ℕ→ℕ→ℝ) : ∑ i∈range n,a i*∑ j∈range m,b j*f i j=∑ j∈range m,b j*∑ i∈range n,a i*f i j := by
  simp only [mul_sum];rw [sum_comm];simp only [mul_left_comm]
lemma oos (i j k u) : oo i j k u=oo k j i u := by
  have e (b c u v t):ze b c u v t=ze c b t v u:=by unfold ze;/-> ⊢ (b + u) * (c + t) + v * (b + u + (c + t)) = (c + t) * (b + u) + v * (c + t + (b + u)) -/ ring
  have f (b c u v t):zc b c u v t=zb c b t v u:=by rw [zc,zb,e,add_comm u t]
  have w (a b c u v t):zw a b c u v t=zw a c b t v u:=by simp only [zw,f];/-> ⊢ q3 (π ^ 2 / ze b c u v t) * q3 (π / (a + (zb b c u v t + zb c b t v u))) = q3 (π ^ 2 / ze c b t v u) * q3 (π / (a + (zb c b t v u + zb b c u v t))) -/ rw [e b c,add_comm (zb b c u v t)]
  have x (a b c u v t):zz a b c u v t=zx a c b t v u:=by simp only [zz,zx,f];/-> ⊢ a * zb c b t v u / (a + (zb b c u v t + zb c b t v u)) = a * zb c b t v u / (a + (zb c b t v u + zb b c u v t)) -/ rw [add_comm (zb b c u v t)]
  have y (a b c u v t):zy a b c u v t=zy a c b t v u:=by simp only [zy,f];rw [e b c];/-> ⊢ b * c * v / ze c b t v u + zb b c u v t * zb c b t v u / (a + (zb b c u v t + zb c b t v u)) = c * b * v / ze c b t v u + zb c b t v u * zb b c u v t / (a + (zb c b t v u + zb b c u v t)) -/ ring
  have z (a b c):ph a b c u=ph c b a u:=by simp only [ph];/-> ⊢ 6 + 30 * (rexp (-a * u) * rexp (-b * u) + rexp (-b * u) * rexp (-c * u) + rexp (-a * u) * rexp (-c * u)) + 120 * (rexp (-a * u) * rexp (-b * u) * rexp (-c * u)) = 6 + 30 * (rexp (-c * u) * rexp (-b * u) + rexp (-b * u) * rexp (-a * u) + rexp (-c * u) * rexp (-a * u)) + 120 * (rexp (-c * u) * rexp (-b * u) * rexp (-a * u)) -/ ring
  unfold oo;refine sum_congr rfl fun p _=>congrArg _ ?_
  --> p : ℕ;  x✝ : p ∈ range nv
  --> ⊢ ∑ q ∈ range nv, rw0 3 q * ∑ r ∈ range nv, rw0 3 r * (tw i j k p q r * ph (tx i j k p q r) (ty i j k p q r) (tz i j k p q r) u) = ∑ q ∈ range nv, rw0 3 q * ∑ r ∈ range nv, rw0 3 r * (tw k j i p q r * ph (tx k j i p q r) (ty k j i p q r) (tz k j i p q r) u)
  simp only [mul_sum];rw [sum_comm];refine sum_congr rfl fun q _=>sum_congr rfl fun r _=>?_
  --> q : ℕ;  x✝¹ : q ∈ range nv;  r : ℕ;  x✝ : r ∈ range nv
  --> ⊢ rw0 3 r * (rw0 3 q * (tw i j k p r q * ph (tx i j k p r q) (ty i j k p r q) (tz i j k p r q) u)) = rw0 3 q * (rw0 3 r * …)
  simp only [tw,tx,ty,tz,x];rw [w,y,z];ring
lemma ote (i j k n) : ot i j k n=oo i j k (du n) := by
  unfold ot Numerics.oh;split_ifs;/-> h✝ : i ≤ k  ⊢ oo i j k (du n) = oo i j k (du n) -/ exacts [rfl,oos ..,by omega]
lemma too (h:Facts) (R i j k) : TB R (fun x=>GG (ga (ra 8 j) 0) (ml (VV R) (ga (ra 8 i) x)) (ml (VV R) (ga (ra 8 k) x))) (oo i j k) := by
  have V:VV R=lin nv (rw0 3) fun p=>∑ a,ga (ra 3 p) (R a):=by
    ext x;simp only [VV,rad,sum_ap,lin_ap,mul_sum];/-> x : Space  ⊢ ∑ x_1, ∑ i ∈ range (rn 3), rw0 3 i * (ga (ra 3 i) (R x_1)) x = ∑ x_1 ∈ range nv, ∑ i, rw0 3 x_1 * (ga (ra 3 x_1) (R i)) x -/ exact sum_comm
  have T (p q r):=trg (rap 3 p) (rap 3 q) (rap 3 r) (rap 8 i) (rap 8 j) (rap 8 k)
  refine ⟨lin nv (rw0 3) fun q=>lin nv (rw0 3) fun r=>∑ b,∑ c,WW (ra 3 q) (ra 3 r) (ra 8 i) (ra 8 j) (ra 8 k) (R b) (R c),fun x=>?_,?_⟩
  --> x : Space
  --> ⊢ … x = (lin nv (rw0 3) fun q => lin nv (rw0 3) fun r => ∑ b, ∑ c, WW (ra 3 q) (ra 3 r) (ra 8 i) (ra 8 j) (ra 8 k) (R b) (R c)) x
  · simp only [mlc (VV R)];rw [V,lin_m,lin_m,GG2];simp only [lin_ap]
    --> ⊢ ∑ i_1 ∈ range nv, rw0 3 i_1 * ∑ j_1 ∈ range nv, rw0 3 j_1 * ((GG (ga (ra 8 j) 0)) ((ml (ga (ra 8 i) x)) (∑ a, ga (ra 3 i_1) (R a)))) ((ml (ga (ra 8 k) x)) (∑ a, ga (ra 3 j_1) (R a))) = ∑ x_1 ∈ range nv, rw0 3 x_1 * ∑ i_1 ∈ range nv, rw0 3 i_1 * (∑ b, ∑ c, WW (ra 3 x_1) (ra 3 i_1) (ra 8 i) (ra 8 j) (ra 8 k) (R b) (R c)) x
    refine sC fun q=>congrArg _ (sC fun r=>congrArg _ ?_)
    --> q r : ℕ
    --> ⊢ ((GG (ga (ra 8 j) 0)) ((ml (ga (ra 8 i) x)) (∑ a, ga (ra 3 q) (R a)))) ((ml (ga (ra 8 k) x)) (∑ a, ga (ra 3 r) (R a))) = (∑ b, ∑ c, WW (ra 3 q) (ra 3 r) (ra 8 i) (ra 8 j) (ra 8 k) (R b) (R c)) x
    simp only [sum_ap,←(T 0 q r _ _).1,GGl,map_sum,LinearMap.sum_apply,mlc (ga _ x)];/-> ⊢ ∑ x_1, ∑ d, (ip ((cv ((ml (ga (ra 3 q) (R d))) (ga (ra 8 i) x))) (ga (ra 8 j) 0))) ((ml (ga (ra 3 r) (R x_1))) (ga (ra 8 k) x)) = ∑ x_1, ∑ i_1, (ip ((cv ((ml (ga (ra 3 q) (R x_1))) (ga (ra 8 i) x))) (ga (ra 8 j) 0))) ((ml (ga (ra 3 r) (R i_1))) (ga (ra 8 k) x)) -/ exact sum_comm
  --> ⊢ Bd R ((ip (VV R)) (lin nv (rw0 3) fun q => lin nv (rw0 3) fun r => ∑ b, ∑ c, WW (ra 3 q) (ra 3 r) (ra 8 i) (ra 8 j) (ra 8 k) (R b) (R c))) (oo i j k)
  rw [V,lin_l];simp only [lin_r]
  --> ⊢ Bd R (∑ x ∈ range nv, rw0 3 x * ∑ x_1 ∈ range nv, rw0 3 x_1 * ∑ i_1 ∈ range nv, rw0 3 i_1 * (ip (∑ a, ga (ra 3 x) (R a))) (∑ b, ∑ c, WW (ra 3 x_1) (ra 3 i_1) (ra 8 i) (ra 8 j) (ra 8 k) (R b) (R c))) (oo i j k)
  refine .sum ((And.left (And.right (And.right (And.right (And.right (And.right (And.right (And.right (And.right h)))))))))) fun p=>.sum ((And.left (And.right (And.right (And.right (And.right (And.right (And.right (And.right (And.right h)))))))))) fun q=>.sum ((And.left (And.right (And.right (And.right (And.right (And.right (And.right (And.right (And.right h)))))))))) fun r=>?_
  --> p q r : ℕ
  --> ⊢ Bd R ((ip (∑ a, ga (ra 3 p) (R a))) (∑ b, ∑ c, WW (ra 3 q) (ra 3 r) (ra 8 i) (ra 8 j) (ra 8 k) (R b) (R c))) fun u => tw i j k p q r * ph (tx i j k p q r) (ty i j k p q r) (tz i j k p q r) u
  obtain ⟨w,x,y,z⟩:=(T p q r 0 0).2.2
  --> w : 0 ≤ zw (ra 3 p) (ra 3 q) (ra 3 r) (ra 8 i) (ra 8 j) (ra 8 k)
  --> x : 0 < zx (ra 3 p) (ra 3 q) (ra 3 r) (ra 8 i) (ra 8 j) (ra 8 k)
  --> y : 0 < zy (ra 3 p) (ra 3 q) (ra 3 r) (ra 8 i) (ra 8 j) (ra 8 k)
  --> z : 0 < zz (ra 3 p) (ra 3 q) (ra 3 r) (ra 8 i) (ra 8 j) (ra 8 k)
  unfold tw tx ty tz
  --> ⊢ Bd R … fun u => zw (ra 3 p) (ra 3 q) (ra 3 r) (ra 8 i) (ra 8 j) (ra 8 k) * ph (zx (ra 3 p) (ra 3 q) (ra 3 r) (ra 8 i) (ra 8 j) (ra 8 k)) (zy (ra 3 p) (ra 3 q) (ra 3 r) (ra 8 i) (ra 8 j) (ra 8 k)) (zz (ra 3 p) (ra 3 q) (ra 3 r) (ra 8 i) (ra 8 j) (ra 8 k)) u
  constructor
  --> ⊢ CA fun u => zw (ra 3 p) (ra 3 q) (ra 3 r) (ra 8 i) (ra 8 j) (ra 8 k) * ph (zx (ra 3 p) (ra 3 q) (ra 3 r) (ra 8 i) (ra 8 j) (ra 8 k)) (zy (ra 3 p) (ra 3 q) (ra 3 r) (ra 8 i) (ra 8 j) (ra 8 k)) (zz (ra 3 p) (ra 3 q) (ra 3 r) (ra 8 i) (ra 8 j) (ra 8 k)) u
  · refine .sm ?_ w
    --> ⊢ CA (ph (zx (ra 3 p) (ra 3 q) (ra 3 r) (ra 8 i) (ra 8 j) (ra 8 k)) (zy (ra 3 p) (ra 3 q) (ra 3 r) (ra 8 i) (ra 8 j) (ra 8 k)) (zz (ra 3 p) (ra 3 q) (ra 3 r) (ra 8 i) (ra 8 j) (ra 8 k)))
    unfold ph;simp only [←exp_add,←add_mul]
    refine ((CA.c _).add ((((CA.e ?_).add (.e ?_)).add (.e ?_)).sm ?_)).add ((CA.e ?_).sm ?_) <;> linarith
  --> ⊢ (ip (∑ a, ga (ra 3 p) (R a))) … ≤ av R …
  rw [map_sum ip,LinearMap.sum_apply]
  --> ⊢ ∑ d, (ip (ga (ra 3 p) (R d))) … ≤ …
  simp only [map_sum,(T p q r _ _).2.1,←mul_sum]
  --> ⊢ … * ∑ i_1, ∑ i_2, ∑ i_3, rexp (-zx (ra 3 p) (ra 3 q) (ra 3 r) (ra 8 i) (ra 8 j) (ra 8 k) * ds (R i_1) (R i_2)) * rexp (-zy (ra 3 p) (ra 3 q) (ra 3 r) (ra 8 i) (ra 8 j) (ra 8 k) * ds (R i_2) (R i_3)) * rexp (-zz (ra 3 p) (ra 3 q) (ra 3 r) (ra 8 i) (ra 8 j) (ra 8 k) * ds (R i_1) (R i_3)) ≤ av R fun u => zw (ra 3 p) (ra 3 q) (ra 3 r) (ra 8 i) (ra 8 j) (ra 8 k) * …
  refine (mul_le_mul_of_nonneg_left (phb x y z R) w).trans (le_of_eq ?_)
  --> ⊢ … * av R (ph … … …) = av R fun u => zw (ra 3 p) (ra 3 q) (ra 3 r) (ra 8 i) (ra 8 j) (ra 8 k) * ph (zx (ra 3 p) (ra 3 q) (ra 3 r) (ra 8 i) (ra 8 j) (ra 8 k)) (zy (ra 3 p) (ra 3 q) (ra 3 r) (ra 8 i) (ra 8 j) (ra 8 k)) (zz (ra 3 p) (ra 3 q) (ra 3 r) (ra 8 i) (ra 8 j) (ra 8 k)) u
  simp only [av,←mul_sum];/-> ⊢ … * ((∑ i_1, ∑ j_1 < i_1, ph … … … (ds (R i_1) (R j_1))) / 15) = (… * ∑ i_1, ∑ i_2 < i_1, ph … … … (ds (R i_1) (R i_2))) / 15 -/ ring
lemma r1b {s} (h:∀ i<rn s,0≤rw0 s i) {u} (z:0≤u) : 0≤r1 s u∧r1 s u≤∑ i∈range (rn s),rw0 s i :=
  ⟨sum_nonneg fun i k=>mul_nonneg (h i (mem_range.1 k)) (exp_pos _).le,sL fun i k=>mul_le_of_le_one_right (h i k) (exp_le_one_iff.2 (by nlinarith [rap s i]))⟩
lemma Vb (h:Facts) (R x) : 0≤VV R x∧VV R x≤vmax := by
  simp only [VV,sum_ap,rad_ap]
  --> ⊢ 0 ≤ ∑ x_1, r1 3 (ds x (R x_1)) ∧ ∑ x_1, r1 3 (ds x (R x_1)) ≤ vmax
  exact ⟨sum_nonneg fun i _=>(r1b ((And.left (And.right (And.right (And.right (And.right (And.right (And.right (And.right (And.right h)))))))))) (ds_nn ..)).1,(sum_le_sum fun i _=>(r1b ((And.left (And.right (And.right (And.right (And.right (And.right (And.right (And.right (And.right h)))))))))) (ds_nn ..)).2).trans (by simp [vmax])⟩
lemma V2 (R) : ip (VV R) (VV R)≤36*rr 3 3 0 := by
  have this (A B):rr 3 3 (ds A B)≤rr 3 3 0:=by have:=ip_two (rad 3 A) (rad 3 B);simp only [rad_ip,ds_s] at this;/-> this : 2 * rr 3 3 (ds A B) ≤ rr 3 3 0 + rr 3 3 0 -/ linarith
  rw [VV,ipss];/-> ⊢ ∑ i, ∑ j, rr 3 3 (ds (R i) (R j)) ≤ 36 * rr 3 3 0 -/ exact (sum_le_sum fun i _=>sum_le_sum fun j _=>this _ _).trans (by simp;/-> ⊢ 6 * (6 * rr 3 3 0) ≤ 36 * rr 3 3 0 -/ linarith)
lemma c15 (c:ℝ) : ∑ i:Fin 6,∑ j∈Iio i,c=15*c:=by simp [Fin.sum_univ_succ];ring
lemma cub3 (h:Facts) (R) {b k} (hb:b<361) (hk:k<27) (ht:tt R≤tb (b+1)) {ι:Type} [Fintype ι] {v:ι→S} (hv:ON (HH (en (8+k))) v) : ∑ i,max (wf (VV R) (v i) (v i)-0.0000003) 0^3≤bx b k^3 := by
  obtain ⟨n,e0,e1,t0,t1,t2⟩:=((And.left (And.right (And.right (And.right (And.right (And.right (And.right (And.right (And.right (And.right (And.right (And.right h))))))))))))) k hk
  --> n : rn (8 + k) = 17;  e0 : 0 < en (8 + k);  e1 : en (8 + k) ≤ 600;  t0 : 0 ≤ ta (8 + k)
  --> t1 : ta (8 + k) * vmax ≤ 3e-7;  t2 : ta (8 + k) * vmax * (36 * rr 3 3 0 * rr (8 + k) (8 + k) 0) ≤ 1e-4
  obtain ⟨b0,-,-,b1,b2,b3⟩:=((And.left (And.right (And.right (And.right (And.right (And.right (And.right (And.right (And.right (And.right (And.right (And.right (And.right (And.right h))))))))))))))) b hb k hk
  --> b0 : 0 ≤ bb b k;  b1 : ba b k + bb b k * tb (b + 1) ≤ bx b k ^ 3;  b2 : xx k 49 + 1e-4 ≤ ba b k
  --> b3 : ∀ n < 49, ∀ e < 2, xx k (n + e) + 1e-4 ≤ ba b k + bb b k * 15 * tn n e
  have w (i p):=(((And.left (And.right (And.right (And.right (And.right (And.right (And.right (And.right (And.right (And.right (And.right h)))))))))))) k hk i p).1
  --> w : ∀ i < 17, 0 ≤ rw0 (8 + k) i
  have r (x):rad (8+k) x=lin 17 (rw0 (8+k)) fun i=>ga (ra 8 i) x := by
    ext y;simp only [rad,lin_ap,n];/-> y : Space  ⊢ ∑ i ∈ range 17, rw0 (8 + k) i * (ga (ra (8 + k) i) x) y = ∑ i ∈ range 17, rw0 (8 + k) i * (ga (ra 8 i) x) y -/ exact sE fun i p=>by rw [ra,(((And.left (And.right (And.right (And.right (And.right (And.right (And.right (And.right (And.right (And.right (And.right h)))))))))))) k hk i p).2,ra]
  obtain ⟨X,hX,W,a,c,d⟩:∃ X,(∀ n,xx k n=X (du n))∧TB R (fun x=>GG (rad (8+k) 0) (ml (VV R) (rad (8+k) x)) (ml (VV R) (rad (8+k) x))) X := by
    have:=TB.sum w fun i=>.sum w fun j=>.sum w fun l=>too h R i j l
    --> this : TB R (fun x => ∑ i ∈ range 17, rw0 (8 + k) i * ∑ i_1 ∈ range 17, rw0 (8 + k) i_1 * ∑ i_2 ∈ range 17, rw0 (8 + k) i_2 * ((GG (ga (ra 8 i_1) 0)) ((ml (VV R)) (ga (ra 8 i) x))) ((ml (VV R)) (ga (ra 8 i_2) x))) fun u => ∑ i ∈ range 17, rw0 (8 + k) i * ∑ i_1 ∈ range 17, rw0 (8 + k) i_1 * ∑ i_2 ∈ range 17, rw0 (8 + k) i_2 * oo i i_1 i_2 u
    refine ⟨_,?_,(congrArg₂ (TB R) ?_ rfl).mp this⟩
    --> ⊢ ∀ (n : ℕ), xx k n = ∑ i ∈ range 17, rw0 (8 + k) i * ∑ i_1 ∈ range 17, rw0 (8 + k) i_1 * ∑ i_2 ∈ range 17, rw0 (8 + k) i_2 * oo i i_1 i_2 (du n)
    · intro;/-> ⊢ xx k n✝ = ∑ i ∈ range 17, rw0 (8 + k) i * ∑ i_1 ∈ range 17, rw0 (8 + k) i_1 * ∑ i_2 ∈ range 17, rw0 (8 + k) i_2 * oo i i_1 i_2 (du n✝) -/ simp only [xx,ote]<;>rfl
    --> ⊢ (fun x => ∑ i ∈ range 17, rw0 (8 + k) i * ∑ i_1 ∈ range 17, rw0 (8 + k) i_1 * ∑ i_2 ∈ range 17, rw0 (8 + k) i_2 * ((GG (ga (ra 8 i_1) 0)) ((ml (VV R)) (ga (ra 8 i) x))) ((ml (VV R)) (ga (ra 8 i_2) x))) = fun x => …
    ext x;simp only [r];rw [lin_m,GG2];simp only [lin_cv];/-> x : Space  ⊢ … = ∑ x_1 ∈ range 17, rw0 (8 + k) x_1 * ∑ x_2 ∈ range 17, rw0 (8 + k) x_2 * ∑ i ∈ range 17, rw0 (8 + k) i * ((GG (ga (ra 8 i) 0)) ((ml (VV R)) (ga (ra 8 x_1) x))) ((ml (VV R)) (ga (ra 8 x_2) x)) -/ exact sC fun i=>congrArg _ (swp ..)
  simp only [hX] at b2 b3
  --> b2 : X (du 49) + 1e-4 ≤ ba b k
  --> b3 : ∀ n < 49, ∀ e < 2, X (du (n + e)) + 1e-4 ≤ ba b k + bb b k * 15 * tn n e
  have K (u) (z:0≤u):X u+0.0001≤ba b k+bb b k*15*r1 6 u := by
    rcases loc du (((And.left (And.right (And.right (And.right (And.right (And.right (And.right (And.right (And.right (And.right (And.right (And.right (And.right h)))))))))))))).1.trans z) 49 with p|⟨n,p,q⟩
    --> p : du 49 ≤ u
    · nlinarith [c.1 p,(r1b ((And.left (And.right (And.right (And.right (And.right (And.right (And.right (And.right (And.right (And.right h))))))))))) z).1]
    --> n : ℕ;  p : n < 49;  q : du n ≤ u ∧ u < du (n + 1)
    obtain ⟨l,l0,l1,rfl⟩:=seg q
    --> l : ℝ;  l0 : 0 ≤ l;  l1 : 0 ≤ 1 - l;  z : 0 ≤ l * du n + (1 - l) * du (n + 1)
    --> q : du n ≤ l * du n + (1 - l) * du (n + 1) ∧ l * du n + (1 - l) * du (n + 1) < du (n + 1)
    --> ⊢ X (l * du n + (1 - l) * du (n + 1)) + 1e-4 ≤ ba b k + bb b k * 15 * r1 6 (l * du n + (1 - l) * du (n + 1))
    have A:=c.2.2 (x:=du n) trivial (y:=du (n+1)) trivial l0 l1 (by ring)
    --> A : X (l • du n + (1 - l) • du (n + 1)) ≤ l • X (du n) + (1 - l) • X (du (n + 1))
    have B:l*tn n 0+(1-l)*tn n 1≤r1 6 (l*du n+(1-l)*du (n+1)) := by
      simp only [tn,mul_sum,←sum_add_distrib,add_zero]
      --> ⊢ ∑ x ∈ range (rn 6), (l * (rw0 6 x * (rexp (-ra 6 x * ((du n + du (n + 1)) / 2)) * (1 - ra 6 x * (du n - (du n + du (n + 1)) / 2)))) + (1 - l) * (rw0 6 x * (rexp (-ra 6 x * ((du n + du (n + 1)) / 2)) * (1 - ra 6 x * (du (n + 1) - (du n + du (n + 1)) / 2))))) ≤ …
      exact sL fun i p=>le_trans (le_of_eq (by ring)) (mul_le_mul_of_nonneg_left (etan (-ra 6 i*((du n+du (n+1))/2)) _) (((And.left (And.right (And.right (And.right (And.right (And.right (And.right (And.right (And.right (And.right h))))))))))) i p))
    have C:=b3 n p 0 (by omega)
    --> C : X (du (n + 0)) + 1e-4 ≤ ba b k + bb b k * 15 * tn n 0
    simp only [smul_eq_mul,add_zero] at A C
    --> A : X (l * du n + (1 - l) * du (n + 1)) ≤ l * X (du n) + (1 - l) * X (du (n + 1))
    --> C : X (du n) + 1e-4 ≤ ba b k + bb b k * 15 * tn n 0
    linear_combination A+15*mul_le_mul_of_nonneg_left B b0+mul_le_mul_of_nonneg_left C l0+mul_le_mul_of_nonneg_left (b3 n p 1 (by omega)) l1
  replace K:=sum_le_sum (s:=univ) fun i _=>sum_le_sum (s:=Iio i) fun j _=>K _ (ds_nn (R i) (R j))
  --> K : ∑ i, ∑ i_1 < i, (X (ds (R i) (R i_1)) + 1e-4) ≤ ∑ i, ∑ i_1 < i, (ba b k + bb b k * 15 * r1 6 (ds (R i) (R i_1)))
  simp only [sum_add_distrib,←mul_sum,c15] at K
  --> K : ∑ x, ∑ x_1 < x, X (ds (R x) (R x_1)) + 15 * 1e-4 ≤ 15 * ba b k + bb b k * 15 * ∑ i, ∑ i_1 < i, r1 6 (ds (R i) (R i_1))
  have Q:=cubic (rad (8+k)) (fun x y=>by simp [rad_ap,ds_n,norm_sub_rev]) (dua e0 (((And.left (And.right (And.right (And.right (And.right (And.right (And.right h)))))))) k hk)) t0 (fun x=>(Vb h R x).1) (fun x=>(Vb h R x).2) hv W a
  --> Q : ∑ i, max (((wf (VV R)) (v i)) (v i) - ta (8 + k) * vmax) 0 ^ 3 ≤ (ip (VV R)) W + ta (8 + k) * vmax * ((ip (VV R)) (VV R) * (ip (rad (8 + k) 0)) (rad (8 + k) 0))
  have P:=mul_le_mul_of_nonneg_left (mul_le_mul_of_nonneg_right (V2 R) (ip_nn (rad (8+k) 0))) (mul_nonneg t0 ((Vb h R 0).1.trans (Vb h R 0).2))
  --> P : ta (8 + k) * vmax * ((ip (VV R)) (VV R) * (ip (rad (8 + k) 0)) (rad (8 + k) 0)) ≤ ta (8 + k) * vmax * (36 * rr 3 3 0 * (ip (rad (8 + k) 0)) (rad (8 + k) 0))
  rw [rad_ip,ds_s] at P Q
  --> Q : … ≤ (ip (VV R)) W + ta (8 + k) * vmax * ((ip (VV R)) (VV R) * rr (8 + k) (8 + k) 0)
  --> P : ta (8 + k) * vmax * ((ip (VV R)) (VV R) * rr (8 + k) (8 + k) 0) ≤ ta (8 + k) * vmax * (36 * rr 3 3 0 * rr (8 + k) (8 + k) 0)
  refine le_trans (sum_le_sum fun i _=>by gcongr) (Q.trans ?_)
  --> ⊢ (ip (VV R)) W + ta (8 + k) * vmax * ((ip (VV R)) (VV R) * rr (8 + k) (8 + k) 0) ≤ bx b k ^ 3
  have:=mul_le_mul_of_nonneg_left ht b0
  --> this : bb b k * tt R ≤ bb b k * tb (b + 1)
  unfold av at d;unfold tt at this;/-> d : (ip (VV R)) W ≤ (∑ i, ∑ j < i, X (ds (R i) (R j))) / 15;  this : bb b k * ∑ i, ∑ j < i, r1 6 (ds (R i) (R j)) ≤ bb b k * tb (b + 1) -/ linarith
lemma lev (h:Facts) {b} (hb:b<361) {T V:ℝ} (t:0≤T) (v:0≤V) (H:∀ k<27,V≤bx b k*(T+en (8+k))) : V≤hh T+∑ k∈range 27,bc b k*(V/(T+en (8+k)))^3 := by
  have B:=((And.left (And.right (And.right (And.right (And.right (And.right (And.right (And.right (And.right (And.right (And.right (And.right (And.right (And.right h))))))))))))))) b hb
  --> B : ∀ k < 27, 0 ≤ bb b k ∧ 0 ≤ bc b k ∧ 0 ≤ bx b k ∧ ba b k + bb b k * tb (b + 1) ≤ bx b k ^ 3 ∧ xx k 49 + 1e-4 ≤ ba b k ∧ ∀ n < 49, ∀ e < 2, xx k (n + e) + 1e-4 ≤ ba b k + bb b k * 15 * tn n e
  have E:=(And.left (And.right (And.right (And.right (And.right (And.right (And.right (And.right (And.right (And.right (And.right (And.right h))))))))))))
  --> E : ∀ k < 27, rn (8 + k) = 17 ∧ 0 < en (8 + k) ∧ en (8 + k) ≤ 600 ∧ 0 ≤ ta (8 + k) ∧ ta (8 + k) * vmax ≤ 3e-7 ∧ ta (8 + k) * vmax * (36 * rr 3 3 0 * rr (8 + k) (8 + k) 0) ≤ 1e-4
  obtain ⟨c1,c2,-⟩:=((And.left (And.right (And.right (And.right (And.right (And.right (And.right (And.right (And.right (And.right (And.right (And.right (And.right (And.right (And.right (And.right h))))))))))))))))) b hb
  --> c1 : bx b 26 ≤ te - 1e-6;  c2 : bx b 26 * (tg 2500 + 600) ≤ hh (tg 2500)
  rcases loc tg (u:=T) (by simpa [tg]) 2500 with p|⟨i,p,q,r⟩
  --> p : tg 2500 ≤ T
  · have:0≤∑ k∈range 27,bc b k*(V/(T+en (8+k)))^3:=sum_nonneg fun k m=>by
      --> k : ℕ;  m : k ∈ range 27  ⊢ 0 ≤ bc b k * (V / (T + en (8 + k))) ^ 3
      have:=(B k (mem_range.1 m)).2.1;have:=(E k (mem_range.1 m)).2.1;/-> this✝ : 0 ≤ bc b k;  this : 0 < en (8 + k) -/ positivity
    have a:=mul_le_mul_of_nonneg_left (E 26 (by omega)).2.2.1 (B 26 (by omega)).2.2.1
    --> a : bx b 26 * en (8 + 26) ≤ bx b 26 * 600
    have:=H 26 (by omega)
    --> this : V ≤ bx b 26 * (T + en (8 + 26))
    unfold hh at *;/-> c2 : bx b 26 * (tg 2500 + 600) ≤ (te - 1e-6) * tg 2500 + te * 3e-2 - 2e-4  ⊢ V ≤ (te - 1e-6) * T + te * 3e-2 - 2e-4 + ∑ k ∈ range 27, bc b k * (V / (T + en (8 + k))) ^ 3 -/ nlinarith
  --> i : ℕ;  p : i < 2500;  q : tg i ≤ T;  r : T < tg (i + 1)
  obtain ⟨k,c⟩:=((And.left (And.right (And.right (And.right (And.right (And.right (And.right (And.right (And.right (And.right (And.right (And.right (And.right (And.right (And.right h)))))))))))))))) b hb i p
  --> k : kx b i < 27;  c : cub (cc b i) (vm b i) ≤ hh (tg i)
  have m:V≤vm b i:=(H _ k).trans (mul_le_mul_of_nonneg_left (by linarith) (B _ k).2.2.1)
  have t1:=t.trans r.le
  --> t1 : 0 ≤ tg (i + 1)
  have c0:0≤cc b i:=sum_nonneg fun k m=>by
    --> k : ℕ;  m : k ∈ range 27  ⊢ 0 ≤ bc b k / (tg (i + 1) + en (8 + k)) ^ 3
    have:=(B k (mem_range.1 m)).2.1;have:=(E k (mem_range.1 m)).2.1;positivity
  have s:cc b i*V^3≤∑ k∈range 27,bc b k*(V/(T+en (8+k)))^3 := by
    rw [cc,sum_mul];refine sL fun k m=>?_
    --> k : ℕ;  m : k < 27
    --> ⊢ bc b k / (tg (i + 1) + en (8 + k)) ^ 3 * V ^ 3 ≤ bc b k * (V / (T + en (8 + k))) ^ 3
    have:=(B k m).2.1;have:=(E k m).2.1
    --> this✝ : 0 ≤ bc b k;  this : 0 < en (8 + k)
    rw [div_mul_eq_mul_div,div_pow,mul_div_assoc];/-> ⊢ bc b k * (V ^ 3 / (tg (i + 1) + en (8 + k)) ^ 3) ≤ bc b k * (V ^ 3 / (T + en (8 + k)) ^ 3) -/ gcongr
  have g:hh (tg i)≤hh T:=by have:=((And.left (And.right (And.right (And.right (And.right (And.right (And.right (And.right h))))))))).2.2.2.2.2.2.2;unfold hh;/-> this : 1e-6 ≤ te  ⊢ (te - 1e-6) * tg i + te * 3e-2 - 2e-4 ≤ (te - 1e-6) * T + te * 3e-2 - 2e-4 -/ nlinarith
  simp only [cub] at c
  --> c : 2 * cc b i * |min (vm b i) (1 / √(3 * cc b i))| ^ 3 + max 0 (1 - 3 * cc b i * |min (vm b i) (1 / √(3 * cc b i))| ^ 2) * vm b i ≤ hh (tg i)
  have w0:=abs_nonneg (min (vm b i) (1/√(3*cc b i)))
  --> w0 : 0 ≤ |min (vm b i) (1 / √(3 * cc b i))|
  generalize |min (vm b i) (1/√(3*cc b i))|=w at *
  --> w : ℝ;  c : 2 * cc b i * w ^ 3 + max 0 (1 - 3 * cc b i * w ^ 2) * vm b i ≤ hh (tg i);  w0 : 0 ≤ w
  have:0≤cc b i*((V-w)^2*(V+2*w)):=by positivity
  have:=mul_le_mul (le_max_right 0 (1-3*cc b i*w^2)) m v (le_max_left ..)
  --> this : (1 - 3 * cc b i * w ^ 2) * V ≤ max 0 (1 - 3 * cc b i * w ^ 2) * vm b i
  linarith
lemma clus (h:Facts) (R) : ∃ C,Tr (fun f=>wf (VV R) f f-te*HH 0.03 f f) C∧2*(1+de)*(1+cst 3)*C≤cst 5+tt R := by
  have t0:0≤tt R:=sum_nonneg fun i _=>sum_nonneg fun j _=>(r1b ((And.left (And.right (And.right (And.right (And.right (And.right (And.right (And.right (And.right (And.right h))))))))))) (ds_nn ..)).1
  have t1:tt R≤_:=sum_le_sum fun i _=>sum_le_sum fun j _=>(r1b ((And.left (And.right (And.right (And.right (And.right (And.right (And.right (And.right (And.right (And.right h))))))))))) (ds_nn ..)).2
  --> t1 : tt R ≤ ∑ i, ∑ i < i, ∑ i ∈ range (rn 6), rw0 6 i
  rw [c15] at t1
  --> t1 : tt R ≤ 15 * ∑ i ∈ range (rn 6), rw0 6 i
  obtain ⟨b,hb,p,q⟩:=(loc tb (((And.left (And.right (And.right (And.right (And.right (And.right (And.right (And.right (And.right (And.right (And.right (And.right (And.right h)))))))))))))).2.1.trans t0) 361).resolve_left (t1.trans_lt ((And.left (And.right (And.right (And.right (And.right (And.right (And.right (And.right (And.right (And.right (And.right (And.right (And.right h)))))))))))))).2.2).not_ge
  --> b : ℕ;  hb : b < 361;  p : tb b ≤ tt R;  q : tt R < tb (b + 1)
  refine ⟨∑ k∈range 27,bc b k*bx b k^3,?_,by linarith [(((And.left (And.right (And.right (And.right (And.right (And.right (And.right (And.right (And.right (And.right (And.right (And.right (And.right (And.right (And.right (And.right h))))))))))))))))) b hb).2.2]⟩
  --> ⊢ Tr (fun f => ((wf (VV R)) f) f - te * ((HH 3e-2) f) f) (∑ k ∈ range 27, bc b k * bx b k ^ 3)
  refine (kyfan (wf (VV R)-te•HH 0.03+(0.00002:ℝ)•ip) (fun f g=>by simp [wf_c _ f g,HH_c _ f g,ip_c f g]) _ 0.00002 (by norm_num) fun ι _ e he=>?_).mono (fun f=>by simp) le_rfl
  --> ι : Type;  x✝ : Fintype ι;  e : ι → S;  he : ON ip e
  --> ⊢ ∑ i, ((wf (VV R) - te • HH 3e-2 + 2e-5 • ip) (e i)) (e i) ≤ ∑ k ∈ range 27, bc b k * bx b k ^ 3
  obtain ⟨v,o,z,t⟩:=diagz TT TT_c e he
  --> v : ι → S;  o : ON ip v;  z : ∀ (i j : ι), i ≠ j → (TT (v i)) (v j) = 0
  --> t : ∀ (B : BF), ∑ i, (B (v i)) (v i) = ∑ i, (B (e i)) (e i)
  rw [←t]
  --> ⊢ ∑ i, ((wf (VV R) - te • HH 3e-2 + 2e-5 • ip) (v i)) (v i) ≤ ∑ k ∈ range 27, bc b k * bx b k ^ 3
  have o1 (i):ip (v i) (v i)=1:=by simpa using o i i
  let V (i):=max (wf (VV R) (v i) (v i)-0.0000003*(TT (v i) (v i)+600)) 0
  have V0 (i):0≤V i:=le_max_right ..
  have P (k) (m:k<27) (i):0<TT (v i) (v i)+en (8+k):=add_pos_of_nonneg_of_pos (TT_nn _) (((And.left (And.right (And.right (And.right (And.right (And.right (And.right (And.right (And.right (And.right (And.right (And.right h))))))))))))) k m).2.1
  have K (k) (m:k<27):∑ i,(V i/(TT (v i) (v i)+en (8+k)))^3≤bx b k^3 := by
    have s (i) (B:BF):B ((√(TT (v i) (v i)+en (8+k)))⁻¹•v i) ((√(TT (v i) (v i)+en (8+k)))⁻¹•v i)=B (v i) (v i)/(TT (v i) (v i)+en (8+k)) := by
      simp only [map_smul,LinearMap.smul_apply,smul_eq_mul];/-> ⊢ … * (… * (B (v i)) (v i)) = … -/ rw [←mul_assoc,←mul_inv,mul_self_sqrt (P k m i).le,inv_mul_eq_div]
    refine le_trans (sum_le_sum fun i _=>?_) (cub3 h R hb m q.le (v:=fun i=>(√(TT (v i) (v i)+en (8+k)))⁻¹•v i) fun i j=>?_)
    --> i : ι;  x✝ : i ∈ univ
    --> ⊢ … ≤ max (((wf (VV R)) ((√((TT (v i)) (v i) + en (8 + k)))⁻¹ • v i)) ((√((TT (v i)) (v i) + en (8 + k)))⁻¹ • v i) - 3e-7) 0 ^ 3
    · have p:=P k m i
      --> p : 0 < (TT (v i)) (v i) + en (8 + k)
      refine pow_le_pow_left₀ (div_nonneg (V0 i) p.le) ?_ _
      --> ⊢ V i / ((TT (v i)) (v i) + en (8 + k)) ≤ …
      rw [s,div_le_iff₀ p,max_mul_of_nonneg _ _ p.le,sub_mul,div_mul_cancel₀ _ p.ne',zero_mul]
      --> ⊢ V i ≤ max (((wf (VV R)) (v i)) (v i) - 3e-7 * ((TT (v i)) (v i) + en (8 + k))) 0
      exact max_le_max (by linarith [(((And.left (And.right (And.right (And.right (And.right (And.right (And.right (And.right (And.right (And.right (And.right (And.right h))))))))))))) k m).2.2.1]) le_rfl
    --> i j : ι
    --> ⊢ ((HH (en (8 + k))) ((fun i => (√((TT (v i)) (v i) + en (8 + k)))⁻¹ • v i) i)) ((fun i => (√((TT (v i)) (v i) + en (8 + k)))⁻¹ • v i) j) = if i = j then 1 else 0
    · split_ifs with e
      --> he : ON ip e✝;  t : ∀ (B : BF), ∑ i, (B (v i)) (v i) = ∑ i, (B (e✝ i)) (e✝ i);  e : i = j
      --> ⊢ ((HH (en (8 + k))) ((fun i => (√((TT (v i)) (v i) + en (8 + k)))⁻¹ • v i) i)) ((fun i => (√((TT (v i)) (v i) + en (8 + k)))⁻¹ • v i) j) = 1
      · subst e;/-> e : ι → S;  he : ON ip e;  t : ∀ (B : BF), ∑ i, (B (v i)) (v i) = ∑ i, (B (e i)) (e i)  ⊢ ((HH (en (8 + k))) ((fun i => (√((TT (v i)) (v i) + en (8 + k)))⁻¹ • v i) i)) ((fun i => (√((TT (v i)) (v i) + en (8 + k)))⁻¹ • v i) i) = 1 -/ rw [s,HH_ap,o1,mul_one,div_self (P k m i).ne']
      --> he : ON ip e✝;  t : ∀ (B : BF), ∑ i, (B (v i)) (v i) = ∑ i, (B (e✝ i)) (e✝ i);  e : ¬i = j
      --> ⊢ ((HH (en (8 + k))) ((fun i => (√((TT (v i)) (v i) + en (8 + k)))⁻¹ • v i) i)) ((fun i => (√((TT (v i)) (v i) + en (8 + k)))⁻¹ • v i) j) = 0
      · simp [HH_ap,z i j e,o i j,e]
  have L (i):=lev h hb (TT_nn (v i)) (V0 i) fun k m=>(div_le_iff₀ (P k m i)).1 (le_of_pow_le_pow_left₀ (n:=3) (by simp) (((And.left (And.right (And.right (And.right (And.right (And.right (And.right (And.right (And.right (And.right (And.right (And.right (And.right (And.right h))))))))))))))) b hb k m).2.2.1 ((single_le_sum (fun j _=>pow_nonneg (div_nonneg (V0 j) (P k m j).le) 3) (mem_univ i)).trans (K k m)))
  --> L : ∀ (i : ι), V i ≤ hh ((TT (v i)) (v i)) + ∑ k ∈ range 27, bc b k * (V i / ((TT (v i)) (v i) + en (8 + k))) ^ 3
  refine le_trans ?_ (sL fun k m=>mul_le_mul_of_nonneg_left (K k m) (((And.left (And.right (And.right (And.right (And.right (And.right (And.right (And.right (And.right (And.right (And.right (And.right (And.right (And.right h))))))))))))))) b hb k m).2.1)
  --> ⊢ … ≤ ∑ i ∈ range 27, bc b i * ∑ i_1, (V i_1 / ((TT (v i_1)) (v i_1) + en (8 + i))) ^ 3
  simp only [mul_sum];rw [sum_comm];refine sum_le_sum fun i _=>?_
  --> i : ι;  x✝ : i ∈ univ  ⊢ … ≤ ∑ x ∈ range 27, bc b x * (V i / ((TT (v i)) (v i) + en (8 + x))) ^ 3
  have a:=L i
  --> a : V i ≤ hh ((TT (v i)) (v i)) + ∑ k ∈ range 27, bc b k * (V i / ((TT (v i)) (v i) + en (8 + k))) ^ 3
  have:_≤V i:=le_max_left ..
  --> this : ((wf (VV R)) (v i)) (v i) - 3e-7 * ((TT (v i)) (v i) + 600) ≤ V i
  simp only [LinearMap.add_apply,LinearMap.sub_apply,LinearMap.smul_apply,smul_eq_mul,HH_ap,o1,hh] at a ⊢
  --> a : V i ≤ (te - 1e-6) * (TT (v i)) (v i) + te * 3e-2 - 2e-4 + …
  --> ⊢ ((wf (VV R)) (v i)) (v i) - te * ((TT (v i)) (v i) + 3e-2 * 1) + 2e-5 * 1 ≤ …
  linarith [TT_nn (v i)]
end Z
end

noncomputable section
open MeasureTheory Real Filter Topology
open Finset hiding inf sup
namespace Z
open Numerics
lemma cap0 (c) : 0<ca c := by unfold ca;split_ifs;/-> h✝ : c < nu  ⊢ 0 < ra 7 (c % rn 7) -/ exacts [rap _ _,exp_pos _]
def ge1 (k c:ℕ) (x:ℝ) := exp (-ca c*(x-cy c k)^2)
lemma l1n (p q) : 0≤l1 p q := mul_nonneg (exp_pos _).le (by linarith [min_le_right ((p+q)/2) (min p q+1),min_le_left p q])
lemma lwn (k n c) : 0≤lw k n c := by unfold lw;split_ifs;/-> h✝ : n = 0 ∨ n = gn k  ⊢ 0 ≤ 0 -/ exacts [le_rfl,le_min (l1n ..) (l1n ..)]
lemma upn (k n c) : 0≤up k n c := le_max_of_le_left (exp_pos _).le
lemma axis (h:Facts) {k} (hk:k<3) (x) : ∃ n≤gn k,∃ m≤gn k,∃ l,0≤l∧0≤1-l∧∀ c<nc,l*lw k n c+(1-l)*lw k m c≤ge1 k c x∧ge1 k c x≤l*up k n c+(1-l)*up k m c := by
  have M (c) {a b:ℝ} (h:a≤b):exp (-ca c*b)≤exp (-ca c*a):=exp_le_exp.2 (by nlinarith [cap0 c])
  rcases le_total x (gx k 0) with p|p
  --> p : x ≤ gx k 0
  · refine ⟨0,by omega,0,by omega,0,le_rfl,by simp,fun c q=>?_⟩
    --> c : ℕ;  q : c < nc
    --> ⊢ 0 * lw k 0 c + (1 - 0) * lw k 0 c ≤ ge1 k c x ∧ ge1 k c x ≤ 0 * up k 0 c + (1 - 0) * up k 0 c
    rw [cmb,cmb,lw,if_pos (.inl rfl)]
    --> ⊢ 0 ≤ ge1 k c x ∧ ge1 k c x ≤ up k 0 c
    exact ⟨(exp_pos _).le,le_max_of_le_left (M c (by nlinarith [(((And.left (And.right (And.right (And.right (And.right (And.right (And.right (And.right (And.right (And.right (And.right (And.right (And.right (And.right (And.right (And.right (And.right (And.right h))))))))))))))))))) k hk c q).1]))⟩
  --> p : gx k 0 ≤ x
  rcases loc (gx k) p (gn k) with p|⟨n,hn,p⟩
  --> p : gx k (gn k) ≤ x
  · refine ⟨_,le_rfl,_,le_rfl,0,le_rfl,by simp,fun c q=>?_⟩
    --> c : ℕ;  q : c < nc
    --> ⊢ 0 * lw k (gn k) c + (1 - 0) * lw k (gn k) c ≤ ge1 k c x ∧ ge1 k c x ≤ 0 * up k (gn k) c + (1 - 0) * up k (gn k) c
    rw [cmb,cmb,lw,if_pos (.inr rfl)]
    --> ⊢ 0 ≤ ge1 k c x ∧ ge1 k c x ≤ up k (gn k) c
    exact ⟨(exp_pos _).le,le_max_of_le_left (M c (by nlinarith [(((And.left (And.right (And.right (And.right (And.right (And.right (And.right (And.right (And.right (And.right (And.right (And.right (And.right (And.right (And.right (And.right (And.right (And.right h))))))))))))))))))) k hk c q).2]))⟩
  --> n : ℕ;  hn : n < gn k;  p : gx k n ≤ x ∧ x < gx k (n + 1)
  obtain ⟨l,a,b,e⟩:=seg p
  --> l : ℝ;  a : 0 ≤ l;  b : 0 ≤ 1 - l;  e : x = l * gx k n + (1 - l) * gx k (n + 1)
  have C {x y z w:ℝ} (h:x≤z) (k:y≤w):l*x+(1-l)*y≤l*z+(1-l)*w:=by gcongr
  refine ⟨n,hn.le,n+1,hn,l,a,b,fun c _=>?_⟩
  --> c : ℕ;  x✝ : c < nc
  --> ⊢ l * lw k n c + (1 - l) * lw k (n + 1) c ≤ ge1 k c x ∧ ge1 k c x ≤ l * up k n c + (1 - l) * up k (n + 1) c
  have c0:=cap0 c
  --> c0 : 0 < ca c
  set X:=gx k n
  set Y:=gx k (n+1)
  constructor
  --> ⊢ l * lw k n c + (1 - l) * lw k (n + 1) c ≤ ge1 k c x
  · refine (C (z:=l1 (-ca c*(X-cy c k)^2) (-ca c*(Y-cy c k)^2)) (w:=l1 (-ca c*(Y-cy c k)^2) (-ca c*(X-cy c k)^2)) ?_ ?_).trans ?_
    --> ⊢ lw k n c ≤ l1 (-ca c * (X - cy c k) ^ 2) (-ca c * (Y - cy c k) ^ 2)
    · unfold lw;split_ifs;/-> h✝ : n = 0 ∨ n = gn k  ⊢ 0 ≤ l1 (-ca c * (X - cy c k) ^ 2) (-ca c * (Y - cy c k) ^ 2) -/ exacts [l1n ..,min_le_left ..]
    --> ⊢ lw k (n + 1) c ≤ l1 (-ca c * (Y - cy c k) ^ 2) (-ca c * (X - cy c k) ^ 2)
    · unfold lw;/-> ⊢ (if n + 1 = 0 ∨ n + 1 = gn k then 0 else min (l1 (-ca c * (gx k (n + 1) - cy c k) ^ 2) (-ca c * (gx k (n + 1 + 1) - cy c k) ^ 2)) (l1 (-ca c * (gx k (n + 1) - cy c k) ^ 2) (-ca c * (gx k (n + 1 - 1) - cy c k) ^ 2))) ≤ … -/ split_ifs<;>first|exact l1n ..|exact min_le_right ..
    --> ⊢ l * l1 (-ca c * (X - cy c k) ^ 2) (-ca c * (Y - cy c k) ^ 2) + (1 - l) * l1 (-ca c * (Y - cy c k) ^ 2) (-ca c * (X - cy c k) ^ 2) ≤ ge1 k c x
    have K (p q):l*l1 p q+(1-l)*l1 q p≤exp (l*p+(1-l)*q):=by
      simp only [l1,add_comm q,min_comm q];/-> ⊢ l * (rexp (min ((p + q) / 2) (min p q + 1)) * (1 + p - min ((p + q) / 2) (min p q + 1))) + (1 - l) * (rexp (min ((p + q) / 2) (min p q + 1)) * (1 + q - min ((p + q) / 2) (min p q + 1))) ≤ rexp (l * p + (1 - l) * q) -/ linarith [etan (min ((p+q)/2) (min p q+1)) (l*p+(1-l)*q)]
    refine (K _ _).trans (exp_le_exp.2 ?_)
    --> ⊢ l * (-ca c * (X - cy c k) ^ 2) + (1 - l) * (-ca c * (Y - cy c k) ^ 2) ≤ -ca c * (x - cy c k) ^ 2
    have:0≤ca c*l*(1-l)*(X-Y)^2:=by positivity
    rw [e];/-> ⊢ … ≤ -ca c * (l * X + (1 - l) * Y - cy c k) ^ 2 -/ linarith
  --> ⊢ ge1 k c x ≤ l * up k n c + (1 - l) * up k (n + 1) c
  refine le_trans ?_ (C (x:=u1 (ca c) (cy c k) X Y) (y:=u1 (ca c) (cy c k) Y X) (le_max_of_le_right (le_max_left ..)) (le_max_of_le_right (le_max_right ..)))
  --> ⊢ ge1 k c x ≤ l * u1 (ca c) (cy c k) X Y + (1 - l) * u1 (ca c) (cy c k) Y X
  simp only [u1,sub_sq_comm Y X,min_comm Y,max_comm Y];split_ifs
  --> h✝ : ca c * (X - Y) ^ 2 < 1
  --> ⊢ ge1 k c x ≤ l * (rexp (ca c * (X - Y) ^ 2 / 4) * rexp (-ca c * (X - cy c k) ^ 2)) + (1 - l) * (rexp (ca c * (X - Y) ^ 2 / 4) * rexp (-ca c * (Y - cy c k) ^ 2))
  · have:=mul_le_mul_of_nonneg_left (ecv a b (-ca c) ((X-cy c k)^2) ((Y-cy c k)^2)) (exp_pos (ca c*(X-Y)^2/4)).le
    --> this : rexp (ca c * (X - Y) ^ 2 / 4) * rexp (-ca c * (l * (X - cy c k) ^ 2 + (1 - l) * (Y - cy c k) ^ 2)) ≤ rexp (ca c * (X - Y) ^ 2 / 4) * (l * rexp (-ca c * (X - cy c k) ^ 2) + (1 - l) * rexp (-ca c * (Y - cy c k) ^ 2))
    refine le_trans ?_ (this.trans (by linarith))
    --> ⊢ ge1 k c x ≤ rexp (ca c * (X - Y) ^ 2 / 4) * rexp (-ca c * (l * (X - cy c k) ^ 2 + (1 - l) * (Y - cy c k) ^ 2))
    rw [←exp_add,e];apply exp_le_exp.2
    --> ⊢ -ca c * (l * X + (1 - l) * Y - cy c k) ^ 2 ≤ ca c * (X - Y) ^ 2 / 4 + -ca c * …
    have:0≤ca c*(l-1/2)^2*(X-Y)^2:=by positivity
    linarith
  --> h✝ : ¬ca c * (X - Y) ^ 2 < 1
  --> ⊢ ge1 k c x ≤ l * rexp (-ca c * max 0 (max (min X Y - cy c k) (cy c k - max X Y)) ^ 2) + (1 - l) * rexp (-ca c * max 0 (max (min X Y - cy c k) (cy c k - max X Y)) ^ 2)
  rw [cmb];apply M;rw [←sq_abs (x-_)];gcongr;clear e C M;/-> ⊢ max 0 (max (min X Y - cy c k) (cy c k - max X Y)) ≤ |x - cy c k| -/ grind
lemma step (h:Facts) {k M} (hk:k<3) (hM:M≤nc) (x) (a b:ℕ→ℝ) (ha:∀ c,0≤a c) (hb:∀ c,0≤b c) {E} (H:∀ n<gn k+1,∑ c∈range M,a c*up k n c-∑ c∈range nc,b c*lw k n c≤E) : ∑ c∈range M,a c*ge1 k c x-∑ c∈range nc,b c*ge1 k c x≤E := by
  obtain ⟨n,hn,m,hm,l,p,q,K⟩:=axis h hk x
  --> n : ℕ;  hn : n ≤ gn k;  m : ℕ;  hm : m ≤ gn k;  l : ℝ;  p : 0 ≤ l;  q : 0 ≤ 1 - l
  --> K : ∀ c < nc, l * lw k n c + (1 - l) * lw k m c ≤ ge1 k c x ∧ ge1 k c x ≤ l * up k n c + (1 - l) * up k m c
  have A:=sL (n:=M) fun c r=>mul_le_mul_of_nonneg_left (K c (by omega)).2 (ha c)
  --> A : ∑ i ∈ range M, a i * ge1 k i x ≤ ∑ i ∈ range M, a i * (l * up k n i + (1 - l) * up k m i)
  have B:=sL fun c r=>mul_le_mul_of_nonneg_left (K c r).1 (hb c)
  --> B : ∑ i ∈ range nc, b i * (l * lw k n i + (1 - l) * lw k m i) ≤ ∑ i ∈ range nc, b i * ge1 k i x
  simp only [mul_add,sum_add_distrib,mul_left_comm (a _),mul_left_comm (b _),←mul_sum] at A B
  --> A : ∑ i ∈ range M, a i * ge1 k i x ≤ l * ∑ i ∈ range M, a i * up k n i + (1 - l) * ∑ i ∈ range M, a i * up k m i
  --> B : l * ∑ i ∈ range nc, b i * lw k n i + (1 - l) * ∑ i ∈ range nc, b i * lw k m i ≤ ∑ i ∈ range nc, b i * ge1 k i x
  linear_combination A+B+mul_le_mul_of_nonneg_left (H n (by omega)) p+mul_le_mul_of_nonneg_left (H m (by omega)) q
def gc (c:ℕ) := ga (ca c) (pt (cy c))
lemma gce (c x) : gc c x=ge1 0 c (x 0)*ge1 1 c (x 1)*ge1 2 c (x 2) := by simp only [gc,ga_ap (cap0 c),ge1,←exp_add,←mul_add];/-> ⊢ rexp (-ca c * ds x (pt (cy c))) = rexp (-ca c * ((x.ofLp 0 - cy c 0) ^ 2 + (x.ofLp 1 - cy c 1) ^ 2 + (x.ofLp 2 - cy c 2) ^ 2)) -/ rfl
lemma step3 (h:Facts) {M} (hM:M≤nc) (x) (a b:ℕ→ℝ) (ha:∀ c,0≤a c) (hb:∀ c,0≤b c) {E} (H:∀ i<g0+1,∀ j<g1+1,∀ k<g2+1,∑ c∈range M,a c*up 0 i c*up 1 j c*up 2 k c-∑ c∈range nc,b c*lw 0 i c*lw 1 j c*lw 2 k c≤E) : ∑ c∈range M,a c*gc c x-∑ c∈range nc,b c*gc c x≤E := by
  have g (k c x):0≤ge1 k c x:=(exp_pos _).le
  have m {a b c:ℝ} (p:0≤a) (q:0≤b) (r:0≤c):0≤a*b*c:=by positivity
  have A (i) (p:i<g0+1) (j) (q:j<g1+1):=step h (k:=2) (Nat.le_of_ble_eq_true rfl) hM (x 2) _ _ (fun c=>m (ha c) (upn ..) (upn ..)) (fun c=>m (hb c) (lwn ..) (lwn ..)) (H i p j q)
  --> A : ∀ i < g0 + 1, ∀ j < g1 + 1, ∑ c ∈ range M, a c * up 0 i c * up 1 j c * ge1 2 c (x.ofLp 2) - ∑ c ∈ range nc, b c * lw 0 i c * lw 1 j c * ge1 2 c (x.ofLp 2) ≤ E
  have B (i) (p:i<g0+1):=step h (k:=1) (E:=E) (Nat.le_of_ble_eq_true rfl) hM (x 1) _ _ (fun c=>m (ha c) (upn 0 i c) (g 2 c (x 2))) (fun c=>m (hb c) (lwn 0 i c) (g 2 c (x 2))) fun j q=>by convert A i p j q using 3<;>ring
  --> B : ∀ i < g0 + 1, ∑ c ∈ range M, a c * up 0 i c * ge1 2 c (x.ofLp 2) * ge1 1 c (x.ofLp 1) - ∑ c ∈ range nc, b c * lw 0 i c * ge1 2 c (x.ofLp 2) * ge1 1 c (x.ofLp 1) ≤ E
  have C:=step h (k:=0) (E:=E) (Nat.le_of_ble_eq_true rfl) hM (x 0) _ _ (fun c=>m (ha c) (g 1 c (x 1)) (g 2 c (x 2))) (fun c=>m (hb c) (g 1 c (x 1)) (g 2 c (x 2))) fun j q=>by convert B j q using 3<;>ring
  --> C : ∑ c ∈ range M, a c * ge1 1 c (x.ofLp 1) * ge1 2 c (x.ofLp 2) * ge1 0 c (x.ofLp 0) - ∑ c ∈ range nc, b c * ge1 1 c (x.ofLp 1) * ge1 2 c (x.ofLp 2) * ge1 0 c (x.ofLp 0) ≤ E
  simp only [gce];/-> ⊢ ∑ x_1 ∈ range M, a x_1 * (ge1 0 x_1 (x.ofLp 0) * ge1 1 x_1 (x.ofLp 1) * ge1 2 x_1 (x.ofLp 2)) - ∑ x_1 ∈ range nc, b x_1 * (ge1 0 x_1 (x.ofLp 0) * ge1 1 x_1 (x.ofLp 1) * ge1 2 x_1 (x.ofLp 2)) ≤ E -/ convert C using 3<;>ring
lemma UUe (h:Facts) : UU=lin nu uw gc := by
  ext x;have n:=((And.left (And.right (And.right (And.right (And.right (And.right (And.right (And.right (And.right (And.right (And.right (And.right (And.right (And.right (And.right (And.right (And.right h)))))))))))))))))).1
  --> x : Space;  n : nu = 2 * rn 7  ⊢ UU x = (lin nu uw gc) x
  simp only [UU,sum_ap,Fin.sum_univ_two,SchwartzMap.add_apply,rad,lin_ap];rw [n,two_mul,sum_range_add]
  --> ⊢ ∑ i ∈ range (rn 7), rw0 7 i * (ga (ra 7 i) (AA 0)) x + ∑ i ∈ range (rn 7), rw0 7 i * (ga (ra 7 i) (AA 1)) x = ∑ x_1 ∈ range (rn 7), uw x_1 * (gc x_1) x + ∑ x_1 ∈ range (rn 7), uw (rn 7 + x_1) * (gc (rn 7 + x_1)) x
  congr 1<;>refine sE fun i p=>?_
  --> i : ℕ;  p : i < rn 7  ⊢ rw0 7 i * (ga (ra 7 i) (AA 0)) x = uw i * (gc i) x
  · have:i<nu:=by omega
    simp [uw,gc,ca,pt,cy,AA,this,Nat.mod_eq_of_lt p,Nat.div_eq_of_lt p]
  --> i : ℕ;  p : i < rn 7  ⊢ rw0 7 i * (ga (ra 7 i) (AA 1)) x = uw (rn 7 + i) * (gc (rn 7 + i)) x
  · have:rn 7+i<nu:=by omega
    simp [uw,gc,ca,pt,cy,AA,this,Nat.mod_eq_of_lt p,Nat.div_eq_of_lt p,Nat.add_div_left i (by omega:0<rn 7)]
lemma wfl (n c u f g) : wf (lin n c u) f g=∑ i∈range n,c i*wf (u i) f g := by simp only [wf_e];/-> ⊢ (ip (lin n c u)) ((ml f) g) = ∑ i ∈ range n, c i * (ip (u i)) ((ml f) g) -/ rw [lin_l]
lemma tfold (n) (f:ℕ→ℕ→ℝ) : ∑ a∈range n,∑ b∈range n,f a b=∑ a∈range n,∑ b∈range (a+1),(f a b+if b<a then f b a else 0) := by
  induction n with
  | zero=>simp
  | succ n h=>
    have:∑ b∈range n,(if b<n then f b n else 0)=∑ b∈range n,f b n:=sum_congr rfl fun b p=>if_pos (mem_range.1 p)
    rw [sum_range_succ (fun a=>∑ b∈range (a+1),(f a b+if b<a then f b a else 0)),←h]
    simp only [sum_range_succ,sum_add_distrib,this,lt_irrefl,if_false];ring
def rtm (F:ℝ→ℝ→ℝ→ℝ→ℝ) (a b:ℕ):ℝ := if rd a b=0 then 0 else rd a b*∑ i∈range (ln a),pw a i*∑ j∈range (ln b),pw b j*(pW a b i j*F (pa a+pa b) (pX a b i j 0) (pX a b i j 1) (pX a b i j 2))
lemma rfold (F) : ∑ a∈range nb,∑ b∈range (a+1),((if b<a then 2 else 1:ℕ):ℝ)*rtm F a b=∑ a∈range nb,∑ b∈range nb,rtm F a b := by
  rw [tfold];refine sC fun a=>sC fun b=>?_
  --> a b : ℕ  ⊢ ↑(if b < a then 2 else 1) * rtm F a b = rtm F a b + if b < a then rtm F b a else 0
  have r:rd b a=rd a b:=by unfold rd;/-> ⊢ ∑ k ∈ range nl, lc k b * lc k a = ∑ k ∈ range nl, lc k a * lc k b -/ exact sC fun _=>mul_comm ..
  have w (i j):pW b a j i=pW a b i j:=by unfold pW;rw [r];split_ifs;rfl;congr 1;/-> h✝ : ¬rd a b = 0  ⊢ -(pa b * pa a / (pa b + pa a)) * ((px b j 0 - px a i 0) ^ 2 + (px b j 1 - px a i 1) ^ 2 + (px b j 2 - px a i 2) ^ 2) = -(pa a * pa b / (pa a + pa b)) * ((px a i 0 - px b j 0) ^ 2 + (px a i 1 - px b j 1) ^ 2 + (px a i 2 - px b j 2) ^ 2) -/ ring
  have x (i j k):pX b a j i k=pX a b i j k:=by unfold pX;/-> ⊢ (pa b * px b j k + pa a * px a i k) / (pa b + pa a) = (pa a * px a i k + pa b * px b j k) / (pa a + pa b) -/ ring
  have:rtm F b a=rtm F a b:=by
    simp only [rtm,r,w,x,add_comm (pa b) (pa a)];split_ifs;/-> h✝ : rd a b = 0  ⊢ 0 = 0 -/ rfl
    --> h✝ : ¬rd a b = 0
    --> ⊢ rd a b * ∑ x ∈ range (ln b), pw b x * ∑ x_1 ∈ range (ln a), pw a x_1 * (pW a b x_1 x * F (pa a + pa b) (pX a b x_1 x 0) (pX a b x_1 x 1) (pX a b x_1 x 2)) = rd a b * ∑ i ∈ range (ln a), pw a i * ∑ j ∈ range (ln b), pw b j * (pW a b i j * F (pa a + pa b) (pX a b i j 0) (pX a b i j 1) (pX a b i j 2))
    simp only [mul_sum];rw [sum_comm];/-> ⊢ ∑ y ∈ range (ln a), ∑ x ∈ range (ln b), rd a b * (pw b x * (pw a y * (pW a b y x * F (pa a + pa b) (pX a b y x 0) (pX a b y x 1) (pX a b y x 2)))) = ∑ x ∈ range (ln a), ∑ i ∈ range (ln b), rd a b * (pw a x * (pw b i * (pW a b x i * F (pa a + pa b) (pX a b x i 0) (pX a b x i 1) (pX a b x i 2)))) -/ exact sC fun _=>sC fun _=>by ring
  rw [this];/-> ⊢ ↑(if b < a then 2 else 1) * rtm F a b = rtm F a b + if b < a then rtm F a b else 0 -/ split_ifs<;>push_cast<;>ring
lemma rgfe : rgf=rg := by
  funext e x y z;/-> e x y z : ℝ  ⊢ rgf e x y z = rg e x y z -/ exact rfold fun p u v w=>ov e p ((x-u)^2+(y-v)^2+(z-w)^2)
lemma rho2e : rho2=∑ a∈range nb,∑ b∈range nb,rtm rg a b := by rw [←rgfe];/-> ⊢ rho2 = ∑ a ∈ range nb, ∑ b ∈ range nb, rtm rgf a b -/ exact rfold rgf
lemma sprs (n) (q t:ℕ→ℝ) (f:ℕ→ℕ) (h:∀ c<n, |t c| ≤2) : |∑ c∈range n,q c*t c-∑ c∈range n,(if f c=0 then 0 else q c*t c)| ≤∑ c∈range n,(if f c=0 then 2* |q c| else 0) := by
  rw [←sum_sub_distrib];refine (abs_sum_le_sum_abs ..).trans (sum_le_sum fun c p=>?_)
  --> c : ℕ;  p : c ∈ range n
  --> ⊢ |q c * t c - if f c = 0 then 0 else q c * t c| ≤ if f c = 0 then 2 * |q c| else 0
  split_ifs
  --> h✝ : f c = 0  ⊢ |q c * t c - 0| ≤ 2 * |q c|
  · rw [sub_zero,abs_mul,mul_comm];/-> ⊢ |t c| * |q c| ≤ 2 * |q c| -/ exact mul_le_mul_of_nonneg_right (h c (mem_range.1 p)) (abs_nonneg _)
  --> h✝ : ¬f c = 0  ⊢ |q c * t c - q c * t c| ≤ 0
  · simp
lemma spr1 {a b r x E:ℝ} (p:x-(b-r)≤E) (h: |a-b| ≤r) : x-a≤E := by linarith [(abs_le.1 h).1]
lemma spr2 {a b r E:ℝ} (p:b+r≤E) (h: |a-b| ≤r) : a≤E := by linarith [(abs_le.1 h).2]
lemma cell (h:Facts) (f) : wf UU f f≤∑ c∈range nc,(be c*ip (gc c) f)^2+ep*HH 0.03 f f := by
  have w (c):0≤cw c:=abs_nonneg _
  have z {n} {f:ℕ→ℝ} {E} (h:∑ k∈range n,max 0 (f k-E)≤0) (k) (p:k<n):f k≤E:=sub_nonpos.1 ((le_max_right 0 _).trans ((single_le_sum (f:=fun k=>max 0 (f k-E)) (fun _ _=>le_max_left ..) (mem_range.2 p)).trans h))
  have A (x):(UU-lin nc cw gc) x≤ep*0.03 := by
    refine le_trans ?_ (step3 h ((And.left (And.right (And.right (And.right (And.right (And.right (And.right (And.right (And.right (And.right (And.right (And.right (And.right (And.right (And.right (And.right (And.right h)))))))))))))))))).2 x wp wn (fun _=>le_max_right ..) (fun c=>by unfold wn;split_ifs;exacts [le_rfl,w c]) fun i p j q k r=>spr1 (z (((And.left (And.right (And.right (And.right (And.right (And.right (And.right (And.right (And.right (And.right (And.right (And.right (And.right (And.right (And.right (And.right (And.right (And.right (And.right h)))))))))))))))))))).2 i p j q).1 k r) (sprs _ _ _ _ fun c s=>(((And.left (And.right (And.right (And.right (And.right (And.right (And.right (And.right (And.right (And.right (And.right (And.right (And.right (And.right (And.right (And.right (And.right (And.right (And.right h)))))))))))))))))))).1 k r c s).1))
    --> ⊢ (UU - lin nc cw gc) x ≤ ∑ c ∈ range nu, wp c * (gc c) x - ∑ c ∈ range nc, wn c * (gc c) x
    obtain ⟨d,e⟩:=Nat.exists_eq_add_of_le ((And.left (And.right (And.right (And.right (And.right (And.right (And.right (And.right (And.right (And.right (And.right (And.right (And.right (And.right (And.right (And.right (And.right h)))))))))))))))))).2
    --> d : ℕ;  e : nc = nu + d
    have:=sL (n:=nu) fun c _=>mul_le_mul_of_nonneg_right (show uw c-cw c≤wp c from le_max_left ..) (show 0≤gc c x by rw [gce];unfold ge1;/-> ⊢ 0 ≤ rexp (-ca c * (x.ofLp 0 - cy c 0) ^ 2) * rexp (-ca c * (x.ofLp 1 - cy c 1) ^ 2) * rexp (-ca c * (x.ofLp 2 - cy c 2) ^ 2) -/ positivity)
    --> this : ∑ i ∈ range nu, (uw i - cw i) * (gc i) x ≤ ∑ i ∈ range nu, wp i * (gc i) x
    have o:∑ c∈range nu,wn c*gc c x=0:=sum_eq_zero fun c p=>by simp [wn,mem_range.1 p]
    simp only [SchwartzMap.sub_apply,UUe h,lin_ap,e,sum_range_add,o,sub_mul,sum_sub_distrib] at this ⊢
    --> this : ∑ x_1 ∈ range nu, uw x_1 * (gc x_1) x - ∑ x_1 ∈ range nu, cw x_1 * (gc x_1) x ≤ ∑ i ∈ range nu, wp i * (gc i) x
    --> ⊢ ∑ i ∈ range nu, uw i * (gc i) x - (∑ i ∈ range nu, cw i * (gc i) x + ∑ x_1 ∈ range d, cw (nu + x_1) * (gc (nu + x_1)) x) ≤ ∑ c ∈ range nu, wp c * (gc c) x - (0 + ∑ x_1 ∈ range d, wn (nu + x_1) * (gc (nu + x_1)) x)
    simp only [wn,show ∀ x,¬nu+x<nu by omega,if_false];/-> ⊢ … ≤ ∑ c ∈ range nu, wp c * (gc c) x - (0 + ∑ x_1 ∈ range d, cw (nu + x_1) * (gc (nu + x_1)) x) -/ linarith
  have B (x):lin nc we gc x≤ep := by
    simpa [lin_ap] using step3 h le_rfl x we 0 (E:=ep) (fun c=>div_nonneg (w c) (cap0 c).le) (by simp) fun i p j q k r=>by simpa using spr2 (z (((And.left (And.right (And.right (And.right (And.right (And.right (And.right (And.right (And.right (And.right (And.right (And.right (And.right (And.right (And.right (And.right (And.right (And.right (And.right h)))))))))))))))))))).2 i p j q).2 k r) (sprs _ _ _ _ fun c s=>(((And.left (And.right (And.right (And.right (And.right (And.right (And.right (And.right (And.right (And.right (And.right (And.right (And.right (And.right (And.right (And.right (And.right (And.right (And.right h)))))))))))))))))))).1 k r c s).2)
  have a:=wf_le A f
  --> a : ((wf (UU - lin nc cw gc)) f) f ≤ ep * 3e-2 * (ip f) f
  rw [wf_e,map_sub,LinearMap.sub_apply,←wf_e,←wf_e,wfl] at a
  --> a : ((wf UU) f) f - ∑ i ∈ range nc, cw i * ((wf (gc i)) f) f ≤ ep * 3e-2 * (ip f) f
  have b:=sum_le_sum (s:=univ) fun k _=>wf_le B (dd k f)
  --> b : ∑ i, ((wf (lin nc we gc)) ((dd i) f)) ((dd i) f) ≤ ∑ i, ep * (ip ((dd i) f)) ((dd i) f)
  simp only [wfl] at b;rw [sum_comm] at b
  --> b : ∑ y ∈ range nc, ∑ x, we y * ((wf (gc y)) ((dd x) f)) ((dd x) f) ≤ ∑ i, ep * (ip ((dd i) f)) ((dd i) f)
  have c:=sL (n:=nc) (g:=fun c=>(be c*ip (gc c) f)^2+1/2*(we c*∑ k,wf (gc c) (dd k f) (dd k f))) fun c _=>(mul_le_mul_of_nonneg_left (poin (cap0 c) (pt (cy c)) f) (w c)).trans (le_of_eq (by
    --> c : ℕ;  x✝ : c < nc
    --> ⊢ cw c * (p3 (ca c / π) * (ip (ga (ca c) (pt (cy c)))) f ^ 2 + 1 / (2 * ca c) * ∑ k, ((wf (ga (ca c) (pt (cy c)))) ((dd k) f)) ((dd k) f)) = (be c * (ip (gc c)) f) ^ 2 + 1 / 2 * (we c * ∑ k, ((wf (gc c)) ((dd k) f)) ((dd k) f))
    have:=cap0 c;have:=w c
    --> this✝ : 0 < ca c;  this : 0 ≤ cw c
    rw [mul_pow,be,sq_sqrt (by unfold q3;positivity),q3e,we,gc];/-> ⊢ … = cw c * p3 (ca c / π) * (ip (ga (ca c) (pt (cy c)))) f ^ 2 + 1 / 2 * (cw c / ca c * ∑ k, ((wf (ga (ca c) (pt (cy c)))) ((dd k) f)) ((dd k) f)) -/ ring))
  --> c : ∑ i ∈ range nc, cw i * ((wf (ga (ca i) (pt (cy i)))) f) f ≤ ∑ i ∈ range nc, ((be i * (ip (gc i)) f) ^ 2 + 1 / 2 * (we i * ∑ k, ((wf (gc i)) ((dd k) f)) ((dd k) f)))
  simp only [sum_add_distrib,←mul_sum,gc,HH_ap,TT_ap] at a b c ⊢;linarith
lemma pap (a) : 0<pa a := exp_pos _
lemma fap (a k) : 0<fa a k := by unfold fa;split_ifs;/-> h✝ : a < nb  ⊢ 0 < ca (k % nu) + pa a -/ exacts [add_pos (cap0 _) (pap _),cap0 _]
def uu (a:ℕ) := lin (ln a) (pw a) fun i=>ga (pa a) (pt (px a i))
def ff (a:ℕ) := lin (fn a) (fw a) fun i=>ga (fa a i) (pt (fx a i))
local notation "H0" => HH 0.03
def G5 : BF := GG (rad 5 0)+ta 5•ip
lemma mSe (a b) : mS a b=ip (uu a) (uu b) := by rw [uu,uu,lin_2];simp only [ip_ga (pap _) (pap _)];/-> ⊢ mS a b = ∑ x ∈ range (ln a), pw a x * ∑ x_1 ∈ range (ln b), pw b x_1 * ovl (pa a) (pa b) (ds (pt (px a x)) (pt (px b x_1))) -/ rfl
lemma mHe (a b) : mH a b=H0 (uu a) (uu b) := by rw [uu,uu,lin_2];simp only [HH_ga (pap _) (pap _)];/-> ⊢ mH a b = ∑ x ∈ range (ln a), pw a x * ∑ x_1 ∈ range (ln b), pw b x_1 * ((3e-2 + 3 * (pa a * pa b / (pa a + pa b)) - 2 * (pa a * pa b / (pa a + pa b)) ^ 2 * ds (pt (px a x)) (pt (px b x_1))) * ovl (pa a) (pa b) (ds (pt (px a x)) (pt (px b x_1)))) -/ rfl
lemma mNe (a b) : mN a b=ip (Hop 0.03 (uu a)) (Hop 0.03 (uu b)) := by rw [uu,uu,lin_m,lin_m,lin_2];simp only [NN_ga (pap _) (pap _)];/-> ⊢ mN a b = ∑ x ∈ range (ln a), pw a x * ∑ x_1 ∈ range (ln b), pw b x_1 * (((3e-2 + 3 * (pa a * pa b / (pa a + pa b)) - 2 * (pa a * pa b / (pa a + pa b)) ^ 2 * ds (pt (px a x)) (pt (px b x_1))) ^ 2 + 6 * (pa a * pa b / (pa a + pa b)) ^ 2 - 8 * (pa a * pa b / (pa a + pa b)) ^ 3 * ds (pt (px a x)) (pt (px b x_1))) * ovl (pa a) (pa b) (ds (pt (px a x)) (pt (px b x_1)))) -/ rfl
lemma mCe (a b) : mC a b=ip (ff a) (uu b) := by rw [uu,ff,lin_2];simp only [ip_ga (fap _ _) (pap _)];/-> ⊢ mC a b = ∑ x ∈ range (fn a), fw a x * ∑ x_1 ∈ range (ln b), pw b x_1 * ovl (fa a x) (pa b) (ds (pt (fx a x)) (pt (px b x_1))) -/ rfl
lemma kge {a b} (p:0<a) (q:0<b) (A B) : G5 (ga a A) (ga b B)=kg a b (ds A B) := by
  simp only [G5,LinearMap.add_apply,LinearMap.smul_apply,rad,lin_cv];simp only [GGl,GG_ga p q (rap _ _),ip_ga p q];/-> ⊢ ∑ x ∈ range (rn 5), rw0 5 x * (p3 (π ^ 2 / (a * b + ra 5 x * (a + b))) * rexp (-(a * b * ds A B) * ra 5 x / (a * b + ra 5 x * (a + b)))) + ta 5 • ovl a b (ds A B) = kg a b (ds A B) -/ rfl
lemma gse (a b) : gs a b=G5 (ff (sel a)) (ff (sel b)) := by
  have e (a b):gam a b=G5 (ff a) (ff b):=by rw [ff,ff,lin_2];simp only [kge (fap _ _) (fap _ _)];/-> ⊢ gam a b = ∑ x ∈ range (fn a), fw a x * ∑ x_1 ∈ range (fn b), fw b x_1 * kg (fa a x) (fa b x_1) (ds (pt (fx a x)) (pt (fx b x_1))) -/ rfl
  unfold gs;split_ifs with p
  --> p : b ≤ a  ⊢ gh a b = (G5 (ff (sel a))) (ff (sel b))
  · rw [gh,if_pos p,e]
  --> p : ¬b ≤ a  ⊢ gh b a = (G5 (ff (sel a))) (ff (sel b))
  rw [gh,if_pos (by omega),e,ff,ff,lin_2,lin_2,swp]
  --> ⊢ ∑ j ∈ range (fn (sel a)), fw (sel a) j * ∑ i ∈ range (fn (sel b)), fw (sel b) i * (G5 (ga (fa (sel b) i) (pt (fx (sel b) i)))) (ga (fa (sel a) j) (pt (fx (sel a) j))) = ∑ i ∈ range (fn (sel a)), fw (sel a) i * ∑ j ∈ range (fn (sel b)), fw (sel b) j * (G5 (ga (fa (sel a) i) (pt (fx (sel a) i)))) (ga (fa (sel b) j) (pt (fx (sel b) j)))
  refine sC fun i=>congrArg _ (sC fun j=>congrArg _ ?_)
  --> i j : ℕ
  --> ⊢ (G5 …) (ga (fa (sel a) i) (pt (fx (sel a) i))) = (G5 (ga (fa (sel a) i) (pt (fx (sel a) i)))) (ga (fa (sel b) j) (pt (fx (sel b) j)))
  have this (a b d):kg a b d=kg b a d:=by simp only [kg,ov,mul_comm a b,add_comm a b]
  simp only [kge (fap _ _) (fap _ _)];/-> ⊢ kg (fa (sel b) j) (fa (sel a) i) (ds (pt (fx (sel b) j)) (pt (fx (sel a) i))) = kg (fa (sel a) i) (fa (sel b) j) (ds (pt (fx (sel a) i)) (pt (fx (sel b) j))) -/ rw [ds_c,this]
lemma ff1 (c) : ff (nb+c)=gc c := by simp [ff,fn,fw,fa,fx,pt,lin,gc]
lemma ff0 (h:Facts) {a} (p:a<nb) : ff a=ml UU (uu a) := by
  have s (n m) (f:ℕ→S):∑ k∈range (n*m),f k=∑ i∈range n,∑ j∈range m,f (i*m+j):=by
    induction n with
    --> ⊢ ∑ k ∈ range (0 * m), f k = ∑ i ∈ range 0, ∑ j ∈ range m, f (i * m + j)
    | zero => simp
    --> ih : ∑ k ∈ range (n * m), f k = ∑ i ∈ range n, ∑ j ∈ range m, f (i * m + j)
    --> ⊢ ∑ k ∈ range ((n + 1) * m), f k = ∑ i ∈ range (n + 1), ∑ j ∈ range m, f (i * m + j)
    | succ n ih => rw [Nat.succ_mul,sum_range_add,ih,sum_range_succ]
  rw [uu,lin_m,ff,fn,if_pos p,lin,s,lin];refine sum_congr rfl fun i _=>?_
  --> i : ℕ;  x✝ : i ∈ range (ln a)
  --> ⊢ ∑ j ∈ range nu, fw a (i * nu + j) • ga (fa a (i * nu + j)) (pt (fx a (i * nu + j))) = pw a i • (ml UU) (ga (pa a) (pt (px a i)))
  rw [mlc,UUe h,lin_m,lin,smul_sum];refine sum_congr rfl fun j q=>?_
  --> j : ℕ;  q : j ∈ range nu  ⊢ … = pw a i • uw j • (ml (ga (pa a) (pt (px a i)))) (gc j)
  have:(i*nu+j)%nu=j∧(i*nu+j)/nu=i:=by rw [mem_range] at q;unfold nu at *;/-> q : j < 44  ⊢ (i * 44 + j) % 44 = j ∧ (i * 44 + j) / 44 = i -/ omega
  rw [mlc,gc,ml_ga (cap0 _) (pap _),smul_smul,smul_smul]
  --> ⊢ … = (pw a i * uw j * rexp (-(ca j * pa a / (ca j + pa a)) * ds (pt (cy j)) (pt (px a i)))) • ga (ca j + pa a) (mid (ca j) (pa a) (pt (cy j)) (pt (px a i)))
  simp only [fw,fa,pt,fx,if_pos p,this];rfl
def pp (i:ℕ) := lin npj (pm i) fun t=>uu (pj t)
def FF (i:ℕ) : S := if i<nb then lin npj (pm i) fun t=>ff (sel t) else be (i-nb)•ff (sel (npj+(i-nb)))
lemma FF0 (h:Facts) {i} (p:i<nb) : FF i=ml UU (pp i) := by
  rw [FF,if_pos p,pp,lin_m];refine sum_congr rfl fun t q=>?_
  --> t : ℕ;  q : t ∈ range npj
  --> ⊢ pm i t • (fun t => ff (sel t)) t = pm i t • (fun i => (ml UU) (uu (pj i))) t
  rw [mem_range] at q;/-> q : t < npj -/ simp only [sel,if_pos q,ff0 h (((And.left (And.right (And.right (And.right (And.right (And.right (And.right (And.right (And.right (And.right (And.right (And.right (And.right (And.right (And.right (And.right (And.right (And.right (And.right (And.right h))))))))))))))))))))) t q)]
lemma FF1 (c) : FF (nb+c)=be c•gc c := by simp [FF,sel,ff1]
lemma cfe (i b) : cf i b=ip (FF i) (uu b) := by unfold cf FF;/-> ⊢ (if i < nb then ∑ t ∈ range npj, pm i t * mC (sel t) b else be (i - nb) * mC (sel (npj + (i - nb))) b) = (ip (if i < nb then lin npj (pm i) fun t => ff (sel t) else be (i - nb) • ff (sel (npj + (i - nb))))) (uu b) -/ split_ifs<;>simp [mCe,lin_l]
lemma gBe (i j) : gB i j=G5 (FF i) (FF j) := by
  have this (b):gA i b=G5 (FF i) (ff (sel b)):=by unfold gA FF;/-> ⊢ (if i < nb then ∑ t ∈ range npj, pm i t * gs t b else be (i - nb) * gs (npj + (i - nb)) b) = (G5 (if i < nb then lin npj (pm i) fun t => ff (sel t) else be (i - nb) • ff (sel (npj + (i - nb))))) (ff (sel b)) -/ split_ifs<;>simp [gse,lin_l]
  simp only [gB,this];generalize FF i=g;unfold FF;/-> g : S  ⊢ (if j < nb then ∑ x ∈ range npj, pm j x * (G5 g) (ff (sel x)) else be (j - nb) * (G5 g) (ff (sel (npj + (j - nb))))) = (G5 g) (if j < nb then lin npj (pm j) fun t => ff (sel t) else be (j - nb) • ff (sel (npj + (j - nb)))) -/ split_ifs<;>simp [lin_r]
def vv (c:ℕ→ℝ) := lin nb c uu
lemma vl (B:BF) (c g) : ∑ b∈range nb,c b*B (uu b) g=B (vv c) g := (lin_l ..).symm
lemma vr (B:S→ₗ[ℝ]ℝ) (c) : ∑ b∈range nb,c b*B (uu b)=B (vv c) := (lin_r ..).symm
def QF (n:ℕ) (x:ℕ→ℝ) (M:ℕ→ℕ→ℝ) := ∑ i∈range n,∑ j∈range n,x i*M i j*x j
section
variable {n:ℕ} {x:ℕ→ℝ} {M N:ℕ→ℕ→ℝ}
lemma Qa : QF n x (fun i j=>M i j+N i j)=QF n x M+QF n x N := by simp [QF,mul_add,add_mul,sum_add_distrib]
lemma Qs : QF n x (fun i j=>M i j-N i j)=QF n x M-QF n x N := by simp [QF,mul_sub,sub_mul]
lemma Qm (c) : QF n x (fun i j=>c*M i j)=c*QF n x M := by simp only [QF,mul_sum];exact sC fun i=>sC fun j=>by ring
lemma Qd (c) : QF n x (fun i j=>if i=j then c else 0)=c*∑ i∈range n,x i^2 := by rw [mul_sum];exact sE fun i p=>by simp [p];ring
lemma QB (B:BF) (u v:ℕ→S) (h:∀ i<n,∀ j<n,M i j=B (u i) (v j)) : QF n x M=B (lin n x u) (lin n x v) := by
  rw [lin_2];simp only [mul_sum];/-> ⊢ QF n x M = ∑ x_1 ∈ range n, ∑ i ∈ range n, x x_1 * (x i * (B (u x_1)) (v i)) -/ exact sE fun i p=>sE fun j q=>by rw [h i p j q];/-> i : ℕ;  p : i < n;  j : ℕ;  q : j < n  ⊢ x i * (B (u i)) (v j) * x j = x i * (x j * (B (u i)) (v j)) -/ ring
lemma lins (u v:ℕ→S) : lin n x (fun i=>u i-v i)=lin n x u-lin n x v := by simp [lin,smul_sub]
end
def lll (a:ℕ) := vv (lc a)
def ddd (a:ℕ) := Hop 0.03 (vv (dc a))
def fff (a:ℕ) := Hop 0.03 (vv (fc a))
local notation "L0" => LL nl lll ddd
lemma hde (a i) : hd a i=ip (ddd a) (uu i) := by simp only [hd,mHe,vl,ddd,ip_Hop]
lemma cert (h:Facts) (ψ) : th*H0 (ψ-L0 ψ) (ψ-L0 ψ)≤0.99872*H0 ψ ψ-wf UU ψ ψ+∑ k∈range nf,ip (fff k) ψ^2 := by
  obtain ⟨y,w,e,o⟩:=proj 0.03 (by norm_num) uu nb ψ
  --> y : ℕ → ℝ;  w : S;  e : ψ = lin nb y uu + w;  o : ∀ i < nb, ((HH 3e-2) (uu i)) w = 0
  obtain ⟨-,-,a0,-,-,e5,e6,-⟩:=(And.left (And.right (And.right (And.right (And.right (And.right (And.right (And.right h))))))))
  --> a0 : 0 < al;  e5 : 0 < en 5;  e6 : en 5 ≤ 3e-2
  have O (n c u) (k:∀ i<n,H0 (u i) w=0):H0 (lin n c u) w=0:=by rw [lin_l];/-> ⊢ ∑ i ∈ range n, c i * ((HH 3e-2) (u i)) w = 0 -/ exact sum_eq_zero fun i p=>by rw [k i (mem_range.1 p),mul_zero]
  have Ov (c):H0 (vv c) w=0:=O _ _ _ o
  have Py (g) (k:H0 g w=0):H0 (g+w) (g+w)=H0 g g+H0 w w:=by simp [HH_c _ w g,k]
  obtain ⟨p,hp⟩:∃ p,lin nb y pp=p:=⟨_,rfl⟩
  obtain ⟨v,hv⟩:∃ v,lin nb y uu=v:=⟨_,rfl⟩
  have ov:H0 v w=0:=hv▸Ov y
  have op:H0 p w=0:=hp▸O _ _ _ fun i _=>O _ _ _ fun t k=>o _ (((And.left (And.right (And.right (And.right (And.right (And.right (And.right (And.right (And.right (And.right (And.right (And.right (And.right (And.right (And.right (And.right (And.right (And.right (And.right (And.right h))))))))))))))))))))) t k)
  rw [hv] at e;subst e
  --> ⊢ th * ((HH 3e-2) (v + w - L0 (v + w))) (v + w - L0 (v + w)) ≤ 0.99872 * ((HH 3e-2) (v + w)) (v + w) - ((wf UU) (v + w)) (v + w) + ∑ k ∈ range nf, (ip (fff k)) (v + w) ^ 2
  have C:=cell h (v-p+w)
  --> C : ((wf UU) (v - p + w)) (v - p + w) ≤ ∑ c ∈ range nc, (be c * (ip (gc c)) (v - p + w)) ^ 2 + ep * ((HH 3e-2) (v - p + w)) (v - p + w)
  obtain ⟨z,hz⟩:∃ z:ℕ→ℝ,∀ c,be c*ip (gc c) (v-p+w)=z c:=⟨_,fun _=>rfl⟩
  simp only [hz] at C;rw [Py _ (by simp [ov,op])] at C
  --> C : ((wf UU) (v - p + w)) (v - p + w) ≤ ∑ x ∈ range nc, z x ^ 2 + ep * (((HH 3e-2) (v - p)) (v - p) + ((HH 3e-2) w) w)
  obtain ⟨x,x0,x1⟩:∃ x:ℕ→ℝ,(∀ i<nb,x i=y i)∧∀ c,x (nb+c)=z c:=⟨fun i=>if i<nb then y i else z (i-nb),fun i p=>if_pos p,by simp⟩
  obtain ⟨Z,hZ⟩:∃ Z,lin nc z (fun c=>be c•gc c)=Z:=⟨_,rfl⟩
  have Z1:ip Z (v-p+w)=∑ c∈range nc,z c^2:=by rw [←hZ,lin_l];/-> ⊢ ∑ i ∈ range nc, z i * (ip (be i • gc i)) (v - p + w) = ∑ c ∈ range nc, z c ^ 2 -/ simp only [map_smul,LinearMap.smul_apply,smul_eq_mul,hz,sq]
  have f1:lin (nb+nc) x FF=ml UU p+Z := by
    rw [←hZ,←hp,lin_m,lin,sum_range_add];simp only [x1,FF1];refine congrArg₂ _ (sum_congr rfl fun i k=>?_) rfl
    --> i : ℕ;  k : i ∈ range nb  ⊢ x i • FF i = y i • (fun i => (ml UU) (pp i)) i
    rw [mem_range] at k;/-> k : i < nb -/ rw [x0 i k,FF0 h k]
  obtain ⟨r,hr⟩:∃ r,lin (nb+nc) x (fun i=>vv (yy i))=r:=⟨_,rfl⟩
  have or:H0 r w=0:=hr▸O _ _ _ fun _ _=>Ov _
  have D:2*ip (ml UU p+Z) w-al*H0 w w≤al⁻¹*QF (nb+nc) x dm := by
    have:dm=fun i j=>G5 (FF i) (FF j)+(H0 (vv (yy i)) (vv (yy j))-2*ip (vv (yy i)) (FF j)):=by
      ext i j;simp only [dm,zt,gBe,mHe,cfe,vr,mul_sub,sum_sub_distrib,vl,mul_left_comm (yy _ _) 2,←mul_sum];/-> i j : ℕ  ⊢ (G5 (FF i)) (FF j) + (((HH 3e-2) (vv (yy i))) (vv (yy j)) - 2 * (ip (FF j)) (vv (yy i))) = … -/ rw [ip_c]
    rw [le_inv_mul_iff₀ a0,this,Qa,Qs,Qm,QB G5 _ _ fun _ _ _ _=>rfl,QB H0 _ _ fun _ _ _ _=>rfl,QB ip _ _ fun _ _ _ _=>rfl,hr,f1]
    --> ⊢ al * (2 * (ip ((ml UU) p + Z)) w - al * ((HH 3e-2) w) w) ≤ (G5 ((ml UU) p + Z)) ((ml UU) p + Z) + (((HH 3e-2) r) r - 2 * (ip r) ((ml UU) p + Z))
    generalize ml UU p+Z=f
    --> f : S  ⊢ al * (2 * (ip f) w - al * ((HH 3e-2) w) w) ≤ (G5 f) f + (((HH 3e-2) r) r - 2 * (ip r) f)
    have a:=dua e5 ((And.left (And.right (And.right (And.right (And.right (And.right h))))))) f (al•w+r)
    --> a : 2 * (ip f) (al • w + r) ≤ ((HH (en 5)) (al • w + r)) (al • w + r) + (((GG (rad 5 0)) f) f + ta 5 * (ip f) f)
    have b:HH (en 5) (al•w+r) (al•w+r)≤H0 (al•w+r) (al•w+r):=by rw [HH_ap,HH_ap];/-> ⊢ (TT (al • w + r)) (al • w + r) + en 5 * (ip (al • w + r)) (al • w + r) ≤ (TT (al • w + r)) (al • w + r) + 3e-2 * (ip (al • w + r)) (al • w + r) -/ nlinarith [ip_nn (al•w+r)]
    simp only [G5,map_add,map_smul,LinearMap.add_apply,LinearMap.smul_apply,smul_eq_mul,HH_c _ w r,or,ip_c r f] at a b ⊢;/-> a : 2 * (al * (ip f) w + (ip f) r) ≤ al * (al * ((HH (en 5)) w) w + ((HH (en 5)) r) w) + (al * ((HH (en 5)) r) w + ((HH (en 5)) r) r) + …;  b : al * (al * ((HH (en 5)) w) w + ((HH (en 5)) r) w) + (al * ((HH (en 5)) r) w + ((HH (en 5)) r) r) ≤ al * (al * ((HH 3e-2) w) w + 0) + (al * 0 + ((HH 3e-2) r) r)  ⊢ … ≤ ((GG (rad 5 0)) f) f + ta 5 * (ip f) f + (((HH 3e-2) r) r - 2 * (ip f) r) -/ linarith
  have P:0≤QF (nb+nc) x fun i j=>e0 i j-dm i j/al:=((And.left (And.right (And.right (And.right (And.right (And.right (And.right (And.right (And.right (And.right (And.right (And.right (And.right (And.right (And.right (And.right (And.right (And.right (And.right (And.right (And.right h)))))))))))))))))))))) x
  simp only [div_eq_inv_mul] at P;rw [Qs,Qm] at P
  --> P : 0 ≤ QF (nb + nc) x e0 - al⁻¹ * QF (nb + nc) x dm
  have E:QF (nb+nc) x e0=QF nb y q0+(-2*ip Z (v-p)+1*∑ c∈range nc,z c^2) := by
    rw [QF,sum_range_add];refine congrArg₂ HAdd.hAdd ?_ ?_
    --> ⊢ ∑ x_1 ∈ range nb, ∑ j ∈ range (nb + nc), x x_1 * e0 x_1 j * x j = QF nb y q0
    · refine sE fun i k=>?_
      --> i : ℕ;  k : i < nb  ⊢ ∑ j ∈ range (nb + nc), x i * e0 i j * x j = ∑ j ∈ range nb, y i * q0 i j * y j
      rw [sum_range_add,sum_eq_zero (s:=range nc) (by simp [e0,k]),add_zero]
      --> ⊢ ∑ x_1 ∈ range nb, x i * e0 i x_1 * x x_1 = ∑ j ∈ range nb, y i * q0 i j * y j
      exact sE fun j l=>by simp only [e0,if_pos k,if_pos l,x0 i k,x0 j l]
    --> ⊢ ∑ x_1 ∈ range nc, ∑ j ∈ range (nb + nc), x (nb + x_1) * e0 (nb + x_1) j * x j = -2 * (ip Z) (v - p) + 1 * ∑ c ∈ range nc, z c ^ 2
    rw [←Qd,QF,←hZ,←hv,←hp,←lins,lin_2,mul_sum,←sum_add_distrib];refine sC fun i=>?_
    --> i : ℕ
    --> ⊢ ∑ j ∈ range (nb + nc), x (nb + i) * e0 (nb + i) j * x j = -2 * (z i * ∑ j ∈ range nb, y j * (ip (be i • gc i)) (uu j - pp j)) + ∑ j ∈ range nc, (z i * if i = j then 1 else 0) * z j
    rw [sum_range_add];refine congrArg₂ HAdd.hAdd ?_ ?_
    --> ⊢ ∑ x_1 ∈ range nb, x (nb + i) * e0 (nb + i) x_1 * x x_1 = …
    · simp only [mul_sum];refine sE fun j l=>?_
      --> j : ℕ;  l : j < nb
      --> ⊢ x (nb + i) * e0 (nb + i) j * x j = -2 * (z i * (y j * (ip (be i • gc i)) (uu j - pp j)))
      have this (i):qC i j=ip (FF i) (uu j-pp j):=by simp only [qC,cfe,map_sub,pp,lin_r]
      rw [e0,if_neg (by omega),if_pos l,this,FF1,x1,x0 j l];/-> ⊢ z i * (-2 * (ip (be i • gc i)) (uu j - pp j)) * y j = -2 * (z i * (y j * (ip (be i • gc i)) (uu j - pp j))) -/ ring
    --> ⊢ ∑ x_1 ∈ range nc, x (nb + i) * e0 (nb + i) (nb + x_1) * x (nb + x_1) = …
    exact sC fun j=>by simp [e0,x1]
  have Q1:=QB (n:=nb) (x:=y) H0 uu uu fun i _ j _=>mHe i j
  --> Q1 : QF nb y mH = ((HH 3e-2) (lin nb y uu)) (lin nb y uu)
  have mc (i) (k:i<nb) (j):mC i j=wf UU (uu i) (uu j):=by rw [mCe,ff0 h k,wf_m]
  have Q2:=QB (x:=y) (wf UU) uu uu fun i k j _=>mc i k j
  --> Q2 : QF nb y mC = ((wf UU) (lin nb y uu)) (lin nb y uu)
  have Q3:=QB (n:=nb) (x:=y) (M:=qB) (wf UU-ep•H0) (fun i=>uu i-pp i) (fun i=>uu i-pp i) fun i k j _=>by
    --> i : ℕ;  k : i < nb;  j : ℕ;  x✝ : j < nb
    --> ⊢ qB i j = ((wf UU - ep • HH 3e-2) (uu i - pp i)) (uu j - pp j)
    have a (i k j):=show mC i j-ep*mH i j=(wf UU-ep•H0) (uu i) (uu j) by rw [mc i k,mHe];/-> k : i < nb  ⊢ ((wf UU) (uu i)) (uu j) - ep * ((HH 3e-2) (uu i)) (uu j) = ((wf UU - ep • HH 3e-2) (uu i)) (uu j) -/ rfl
    --> a : ∀ i < nb, ∀ (j : ℕ), mC i j - ep * mH i j = ((wf UU - ep • HH 3e-2) (uu i)) (uu j)
    generalize wf UU-ep•H0=B at a
    --> B : BF;  a : ∀ i < nb, ∀ (j : ℕ), mC i j - ep * mH i j = (B (uu i)) (uu j)
    --> ⊢ qB i j = (B (uu i - pp i)) (uu j - pp j)
    have this (b):qA i b=B (uu i-pp i) (uu b):=by
      rw [qA,map_sub,LinearMap.sub_apply,pp,lin_l,a i k];/-> ⊢ (B (uu i)) (uu b) - ∑ t ∈ range npj, pm i t * (mC (pj t) b - ep * mH (pj t) b) = (B (uu i)) (uu b) - ∑ i_1 ∈ range npj, pm i i_1 * (B (uu (pj i_1))) (uu b) -/ exact congrArg _ (sE fun t l=>by rw [a _ (((And.left (And.right (And.right (And.right (And.right (And.right (And.right (And.right (And.right (And.right (And.right (And.right (And.right (And.right (And.right (And.right (And.right (And.right (And.right (And.right h))))))))))))))))))))) t l)])
    rw [map_sub (B _),pp.eq_1 j,lin_r];/-> ⊢ qB i j = (B (uu i - pp i)) (uu j) - ∑ i_1 ∈ range npj, pm j i_1 * (B (uu i - pp i)) (uu (pj i_1)) -/ simp only [qB,this]
  --> Q3 : QF nb y qB = ((wf UU - ep • HH 3e-2) (lin nb y fun i => uu i - pp i)) (lin nb y fun i => uu i - pp i)
  have Q4:=QB (n:=nb) (x:=y) (M:=fun i j=>sB j i) H0 (fun i=>uu i-L0 (uu i)) (fun i=>uu i-L0 (uu i)) fun i k j l=>by
    --> i : ℕ;  k : i < nb;  j : ℕ;  l : j < nb  ⊢ sB j i = ((HH 3e-2) (uu i - L0 (uu i))) (uu j - L0 (uu j))
    have this (i) (k:i<nb):vv (sc i)=uu i-L0 (uu i):=by
      simp only [LL_ap,lll,vv,lin,sc,hde,sub_smul,sum_sub_distrib,sum_smul,smul_sum,mul_smul];rw [sum_comm];/-> ⊢ ∑ x ∈ range nb, ↑(if i = x then 1 else 0) • uu x - ∑ y ∈ range nl, ∑ x ∈ range nb, (ip (ddd y)) (uu i) • lc y x • uu x = uu i - ∑ i_1 ∈ range nl, ∑ x ∈ range nb, (ip (ddd i_1)) (uu i) • lc i_1 x • uu x -/ simp [k]
    simp only [sB,sA,mHe,vl,vr,this i k,this j l]
  --> Q4 : (QF nb y fun i j => sB j i) = ((HH 3e-2) (lin nb y fun i => uu i - L0 (uu i))) (lin nb y fun i => uu i - L0 (uu i))
  have Q5:QF nb y (fun i j=>∑ k∈range nf,hf k i*hf k j)=∑ k∈range nf,ip (fff k) (v+w)^2 := by
    simp only [fff,ip_Hop,map_add,Ov,add_zero,←hv,lin_r,hf,mHe,vl,QF,sq,mul_sum,sum_mul]
    --> ⊢ ∑ x ∈ range nb, ∑ x_1 ∈ range nb, ∑ i ∈ range nf, y x * (((HH 3e-2) (vv (fc i))) (uu x) * ((HH 3e-2) (vv (fc i))) (uu x_1)) * y x_1 = ∑ x ∈ range nf, ∑ x_1 ∈ range nb, ∑ i ∈ range nb, y i * ((HH 3e-2) (vv (fc x))) (uu i) * (y x_1 * ((HH 3e-2) (vv (fc x))) (uu x_1))
    rw [sum_comm (s:=range nf)];refine sC fun i=>?_;rw [sum_comm];/-> i : ℕ  ⊢ ∑ y_1 ∈ range nf, ∑ x ∈ range nb, y i * (((HH 3e-2) (vv (fc y_1))) (uu i) * ((HH 3e-2) (vv (fc y_1))) (uu x)) * y x = ∑ x ∈ range nf, ∑ i_1 ∈ range nb, y i_1 * ((HH 3e-2) (vv (fc x))) (uu i_1) * (y i * ((HH 3e-2) (vv (fc x))) (uu i)) -/ exact sC fun k=>sC fun j=>by ring
  unfold q0 at E
  --> E : QF (nb + nc) x e0 = (QF nb y fun i j => 0.99872 * mH i j - mC i j + qB i j - th * sB j i + ∑ k ∈ range nf, hf k i * hf k j) + …
  rw [Qa,Qs,Qa,Qs,Qm,Qm,Q1,Q2,Q3,Q4,Q5,lins,lins,←lin_m,hv,hp] at E
  --> E : QF (nb + nc) x e0 = 0.99872 * ((HH 3e-2) v) v - ((wf UU) v) v + ((wf UU - ep • HH 3e-2) (v - p)) (v - p) - th * ((HH 3e-2) (v - L0 v)) (v - L0 v) + ∑ k ∈ range nf, (ip (fff k)) (v + w) ^ 2 + …
  have l0:L0 w=0:=by simp [LL_ap,ddd,ip_Hop,Ov,lin]
  have l1:H0 (L0 v) w=0:=by rw [LL_ap];/-> ⊢ ((HH 3e-2) (lin nl (fun a => (ip (ddd a)) v) lll)) w = 0 -/ exact O _ _ _ fun _ _=>Ov _
  rw [show v+w-L0 (v+w)=v-L0 v+w by rw [map_add,l0];abel,Py _ (by simp [ov,l1]),Py _ ov]
  --> ⊢ th * (((HH 3e-2) (v - L0 v)) (v - L0 v) + ((HH 3e-2) w) w) ≤ 0.99872 * (((HH 3e-2) v) v + ((HH 3e-2) w) w) - ((wf UU) (v + w)) (v + w) + …
  have ale:al*H0 w w=(0.99872-th-ep)*H0 w w:=rfl
  simp only [map_add,map_sub,LinearMap.add_apply,LinearMap.sub_apply,LinearMap.smul_apply,smul_eq_mul,←wf_m] at E D C Z1 ⊢
  --> E : QF (nb + nc) x e0 = … + (((wf UU) v) v - ep * ((HH 3e-2) v) v - (((wf UU) p) v - ep * ((HH 3e-2) p) v) - (((wf UU) v) p - ep * ((HH 3e-2) v) p - (((wf UU) p) p - ep * ((HH 3e-2) p) p))) - th * (((HH 3e-2) v) v - ((HH 3e-2) (L0 v)) v - (((HH 3e-2) v) (L0 v) - ((HH 3e-2) (L0 v)) (L0 v))) + ∑ x ∈ range nf, ((ip (fff x)) v + (ip (fff x)) w) ^ 2 + (-2 * ((ip Z) v - (ip Z) p) + 1 * ∑ c ∈ range nc, z c ^ 2)
  --> D : 2 * (((wf UU) p) w + (ip Z) w) - al * ((HH 3e-2) w) w ≤ al⁻¹ * QF (nb + nc) x dm
  --> C : ((wf UU) v) v - ((wf UU) p) v + ((wf UU) w) v - (((wf UU) v) p - ((wf UU) p) p + ((wf UU) w) p) + (((wf UU) v) w - ((wf UU) p) w + ((wf UU) w) w) ≤ ∑ x ∈ range nc, z x ^ 2 + ep * (((HH 3e-2) v) v - ((HH 3e-2) p) v - (((HH 3e-2) v) p - ((HH 3e-2) p) p) + ((HH 3e-2) w) w)
  --> Z1 : (ip Z) v - (ip Z) p + (ip Z) w = ∑ c ∈ range nc, z c ^ 2
  --> ⊢ th * (((HH 3e-2) v) v - ((HH 3e-2) (L0 v)) v - (((HH 3e-2) v) (L0 v) - ((HH 3e-2) (L0 v)) (L0 v)) + ((HH 3e-2) w) w) ≤ … - (((wf UU) v) v + ((wf UU) w) v + (((wf UU) v) w + ((wf UU) w) w)) + ∑ x ∈ range nf, ((ip (fff x)) v + (ip (fff x)) w) ^ 2
  linarith [wf_c UU p w]
lemma NNe (c d) : ∑ a∈range nb,c a*∑ b∈range nb,d b*mN a b=ip (Hop 0.03 (vv c)) (Hop 0.03 (vv d)) := by rw [vv,vv,lin_m,lin_m,lin_2];/-> ⊢ … = ∑ i ∈ range nb, c i * ∑ j ∈ range nb, d j * (ip ((Hop 3e-2) (uu i))) ((Hop 3e-2) (uu j)) -/ simp only [mNe]
lemma trc (h:Facts) {q C} (t:Tr q C) : Tr (fun f=>q (f-L0 f)) ((1+cst 3)*C) := by
  have d (i j):dD j i=ip (ddd i) (ddd j):=by rw [ddd,ddd,←NNe,swp];/-> ⊢ dD j i = ∑ j_1 ∈ range nb, dc j j_1 * ∑ i_1 ∈ range nb, dc i i_1 * mN i_1 j_1 -/ rfl
  have l (i j):lD i j=ip (ddd j) (lll i):=by simp only [lD,hde,vr,lll]
  have m (i j):lL j i=ip (lll i) (lll j):=by simp only [lL,sl,mSe,vl,vr,lll]
  refine t.comp sg ((And.left (And.right (And.right (And.right (And.right (And.right (And.right (And.right h))))))))).2.2.2.1 ((And.left (And.right (And.right (And.right (And.right (And.right (And.right (And.right (And.right (And.right (And.right (And.right (And.right (And.right (And.right (And.right (And.right (And.right (And.right (And.right (And.right (And.right (And.right h)))))))))))))))))))))))) (fun x=>?_) fun x=>?_
  --> x : ℕ → ℝ  ⊢ (ip (lin nl x ddd)) (lin nl x ddd) ≤ 1 * ∑ a ∈ range nl, x a ^ 2
  · have P:0≤QF nl x _:=((And.left (And.right (And.right (And.right (And.right (And.right (And.right (And.right (And.right (And.right (And.right (And.right (And.right (And.right (And.right (And.right (And.right (And.right (And.right (And.right (And.right (And.right h))))))))))))))))))))))) x
    --> P : 0 ≤ QF nl x fun i j => ↑(if i = j then 1 else 0) - dD j i
    push_cast at P;/-> P : 0 ≤ QF nl x fun i j => (if i = j then 1 else 0) - dD j i -/ rwa [Qs,Qd,QB ip _ _ fun i _ j _=>d i j,sub_nonneg] at P
  --> x : ℕ → ℝ
  --> ⊢ (ip (lin nl x fun a => (1 / √(sg a * (2 - sg a))) • (lll a - sg a • ddd a))) (lin nl x fun a => (1 / √(sg a * (2 - sg a))) • (lll a - sg a • ddd a)) ≤ cst 3 * ∑ a ∈ range nl, x a ^ 2
  have P:0≤QF nl x _:=((And.left (And.right (And.right (And.right (And.right (And.right (And.right (And.right (And.right (And.right (And.right (And.right (And.right (And.right (And.right (And.right (And.right (And.right (And.right (And.right (And.right (And.right (And.right (And.right h))))))))))))))))))))))))) x
  --> P : 0 ≤ QF nl x fun i j => (if i = j then cst 3 else 0) - sw i * sw j * (lL j i - sg j * lD i j - sg i * lD j i + sg i * sg j * dD j i)
  rw [Qs,Qd,sub_nonneg] at P
  --> P : (QF nl x fun i j => …) ≤ cst 3 * ∑ i ∈ range nl, x i ^ 2
  refine le_trans (QB ip _ _ fun i _ j _=>?_).ge P
  --> i : ℕ;  x✝¹ : i < nl;  j : ℕ;  x✝ : j < nl
  --> ⊢ sw i * sw j * (lL j i - sg j * lD i j - sg i * lD j i + sg i * sg j * dD j i) = (ip ((1 / √(sg i * (2 - sg i))) • (lll i - sg i • ddd i))) ((1 / √(sg j * (2 - sg j))) • (lll j - sg j • ddd j))
  simp only [d,l,m,sw,map_smul,map_sub,LinearMap.sub_apply,LinearMap.smul_apply,smul_eq_mul,ip_c (ddd j) (lll i)];/-> ⊢ 1 / √(sg i * (2 - sg i)) * (1 / √(sg j * (2 - sg j))) * ((ip (lll i)) (lll j) - sg j * (ip (lll i)) (ddd j) - sg i * (ip (ddd i)) (lll j) + sg i * sg j * (ip (ddd i)) (ddd j)) = 1 / √(sg j * (2 - sg j)) * (1 / √(sg i * (2 - sg i)) * ((ip (lll i)) (lll j) - sg i * (ip (ddd i)) (lll j)) - sg j * (1 / √(sg i * (2 - sg i)) * ((ip (lll i)) (ddd j) - sg i * (ip (ddd i)) (ddd j)))) -/ ring
def rho : S := ∑ a∈range nl,ml (lll a) (lll a)
lemma rhoe (B:S→ₗ[ℝ]ℝ) : B rho=∑ a∈range nb,∑ b∈range nb,if rd a b=0 then 0 else rd a b*∑ i∈range (ln a),pw a i*∑ j∈range (ln b),pw b j*(pW a b i j*B (ga (pa a+pa b) (pt (pX a b i j)))) := by
  have L (n c u m d v):=lin_2 (ml.compr₂ B) n c u m d v
  --> L : ∀ (n : ℕ) (c : ℕ → ℝ) (u : ℕ → S) (m : ℕ) (d : ℕ → ℝ) (v : ℕ → S), ((ml.compr₂ B) (lin n c u)) (lin m d v) = ∑ i ∈ range n, c i * ∑ j ∈ range m, d j * ((ml.compr₂ B) (u i)) (v j)
  simp only [LinearMap.compr₂_apply] at L
  --> L : ∀ (n : ℕ) (c : ℕ → ℝ) (u : ℕ → S) (m : ℕ) (d : ℕ → ℝ) (v : ℕ → S), B ((ml (lin n c u)) (lin m d v)) = ∑ i ∈ range n, c i * ∑ j ∈ range m, d j * B ((ml (u i)) (v j))
  trans ∑ a∈range nb,∑ b∈range nb,rd a b*B (ml (uu a) (uu b))
  --> ⊢ B rho = ∑ a ∈ range nb, ∑ b ∈ range nb, rd a b * B ((ml (uu a)) (uu b))
  · simp only [rho,map_sum,lll,vv,L,rd,mul_sum,sum_mul,mul_assoc];rw [sum_comm];/-> ⊢ ∑ y ∈ range nb, ∑ x ∈ range nl, ∑ i ∈ range nb, lc x y * (lc x i * B ((ml (uu y)) (uu i))) = ∑ x ∈ range nb, ∑ b ∈ range nb, ∑ x_1 ∈ range nl, lc x_1 x * (lc x_1 b * B ((ml (uu x)) (uu b))) -/ exact sC fun _=>sum_comm
  --> ⊢ ∑ a ∈ range nb, ∑ b ∈ range nb, rd a b * B ((ml (uu a)) (uu b)) = …
  refine sC fun a=>sC fun b=>?_
  --> a b : ℕ  ⊢ rd a b * B ((ml (uu a)) (uu b)) = …
  split_ifs with k
  --> k : rd a b = 0  ⊢ rd a b * B ((ml (uu a)) (uu b)) = 0
  · simp [k]
  --> k : ¬rd a b = 0  ⊢ rd a b * B ((ml (uu a)) (uu b)) = …
  simp only [uu,L,ml_ga (pap _) (pap _),map_smul,pW,if_neg k];rfl
lemma rerr (h:Facts) (R) : ip (VV R) rho≤ ip (VV R) (∑ a,rad 4 (AA a))+rer := by
  have g {e} (p:0<e) (A):ip rho (ga e A)=rg e (A 0) (A 1) (A 2):=by
    rw [ip_c,rhoe];simp only [ip_ga p (add_pos (pap _) (pap _))];/-> ⊢ (∑ x ∈ range nb, ∑ x_1 ∈ range nb, if rd x x_1 = 0 then 0 else rd x x_1 * ∑ x_2 ∈ range (ln x), pw x x_2 * ∑ x_3 ∈ range (ln x_1), pw x_1 x_3 * (pW x x_1 x_2 x_3 * ovl e (pa x + pa x_1) (ds A (pt (pX x x_1 x_2 x_3))))) = … -/ rfl
  have a:ip rho rho=rho2:=by rw [rho2e,rhoe (ip rho)];simp only [g (add_pos (pap _) (pap _))];/-> ⊢ (∑ x ∈ range nb, ∑ x_1 ∈ range nb, if rd x x_1 = 0 then 0 else rd x x_1 * ∑ x_2 ∈ range (ln x), pw x x_2 * ∑ x_3 ∈ range (ln x_1), pw x_1 x_3 * (pW x x_1 x_2 x_3 * rg (pa x + pa x_1) ((pt (pX x x_1 x_2 x_3)).ofLp 0) ((pt (pX x x_1 x_2 x_3)).ofLp 1) ((pt (pX x x_1 x_2 x_3)).ofLp 2))) = ∑ a ∈ range nb, ∑ b ∈ range nb, rtm rg a b -/ rfl
  have e:err=ip rho rho-2*ip rho (∑ a,rad 4 (AA a))+ip (∑ a,rad 4 (AA a)) (∑ a,rad 4 (AA a)):=by
    rw [a,ipss,map_sum];simp only [err,rgfe,nn,sum_range (n:=2),rad,lin_r,g (rap _ _)];/-> ⊢ rho2 - 2 * ∑ i, ∑ x ∈ range (rn 4), rw0 4 x * rg (ra 4 x) (nuc (↑i) 0) (nuc (↑i) 1) (nuc (↑i) 2) + ∑ i, ∑ i_1, rr 4 4 ((nuc (↑i) 0 - nuc (↑i_1) 0) ^ 2 + (nuc (↑i) 1 - nuc (↑i_1) 1) ^ 2 + (nuc (↑i) 2 - nuc (↑i_1) 2) ^ 2) = rho2 - 2 * ∑ x, ∑ x_1 ∈ range (rn 4), rw0 4 x_1 * rg (ra 4 x_1) ((AA x).ofLp 0) ((AA x).ofLp 1) ((AA x).ofLp 2) + ∑ i, ∑ j, rr 4 4 (ds (AA i) (AA j)) -/ rfl
  generalize ∑ a,rad 4 (AA a)=t at *
  --> t : S;  e : err = (ip rho) rho - 2 * (ip rho) t + (ip t) t  ⊢ (ip (VV R)) rho ≤ (ip (VV R)) t + rer
  have p:=((And.left (And.right (And.right (And.right (And.right (And.right (And.right (And.right h))))))))).2.2.2.2.1
  --> p : 0 < cst 4
  have k:=ip_two (cst 4•VV R) (rho-t)
  --> k : 2 * (ip (cst 4 • VV R)) (rho - t) ≤ (ip (rho - t)) (rho - t) + (ip (cst 4 • VV R)) (cst 4 • VV R)
  simp only [map_smul,map_sub,LinearMap.sub_apply,LinearMap.smul_apply,smul_eq_mul,ip_c t rho] at k
  --> k : 2 * (cst 4 * (ip (VV R)) rho - cst 4 * (ip (VV R)) t) ≤ (ip rho) rho - (ip rho) t - ((ip rho) t - (ip t) t) + cst 4 * (cst 4 * (ip (VV R)) (VV R))
  have:2*(ip (VV R) rho-ip (VV R) t)-cst 4*(36*rr 3 3 0)≤err/cst 4:=by
    rw [le_div_iff₀ p];/-> ⊢ (2 * ((ip (VV R)) rho - (ip (VV R)) t) - cst 4 * (36 * rr 3 3 0)) * cst 4 ≤ err -/ linarith [mul_le_mul_of_nonneg_left (V2 R) (sq_nonneg (cst 4))]
  unfold rer;/-> ⊢ (ip (VV R)) rho ≤ (ip (VV R)) t + (cst 4 * (36 * rr 3 3 0) + err / cst 4) / 2 -/ linarith
lemma Tr.sm {q C} (t:Tr q C) {c:ℝ} (p:0≤c) : Tr (fun f=>c*q f) (c*C) := by
  obtain ⟨ι,I,F,a,b⟩:=t
  --> ι : Type;  I : Fintype ι;  F : ι → S;  a : ∀ (f : S), q f ≤ ∑ i, (ip (F i)) f ^ 2
  --> b : ∑ i, (ip (F i)) (F i) ≤ C
  refine ⟨ι,I,fun i=>√c•F i,fun f=>?_,?_⟩<;>simp only [map_smul,LinearMap.smul_apply,smul_eq_mul,mul_pow,sq_sqrt p,←mul_assoc,mul_self_sqrt p,←mul_sum]
  --> f : S  ⊢ c * q f ≤ c * ∑ i, (ip (F i)) f ^ 2
  exacts [mul_le_mul_of_nonneg_left (a f) p,mul_le_mul_of_nonneg_left b p]
def HI {X:Type} [MeasureSpace X] (f:X→ℝ) (c:ℝ) := Integrable f∧∫ x,f x=c
section
variable {X:Type} [MeasureSpace X] {f g:X→ℝ} {c d:ℝ}
lemma HI.add (a:HI f c) (b:HI g d) : HI (fun x=>f x+g x) (c+d) := ⟨a.1.add b.1,by rw [integral_add a.1 b.1,a.2,b.2]⟩
lemma HI.sm (a:HI f c) (k) : HI (fun x=>k*f x) (k*c) := ⟨a.1.const_mul k,by rw [integral_const_mul,a.2]⟩
lemma HI.sum {ι} (s:Finset ι) {f:ι→X→ℝ} {c:ι→ℝ} (a:∀ i∈s,HI (f i) (c i)) : HI (fun x=>∑ i∈s,f i x) (∑ i∈s,c i) := ⟨integrable_finset_sum _ fun i k=>(a i k).1,by rw [integral_finset_sum _ fun i k=>(a i k).1];exact sum_congr rfl fun i k=>(a i k).2⟩
lemma HI.cg (a:HI f c) (p:∀ x,f x=g x) (q:c=d) : HI g d := q▸funext p▸a
end
lemma hip (f g:S) : HI (fun x=>f x*g x) (ip f g) := ⟨(ml f g).integrable,(ip_ap ..).symm⟩
lemma lowr (h:Facts) {L} (l0:L≤0) (l:L≤low) (ψ) (s:particles.IsState ψ) : L≤particles.energy ψ := by
  refine lower AA L l0 (fun R=>?_) ψ s
  --> R : Cf 6
  --> ⊢ ∃ W C, Mu W ∧ Tr (fun f => -((TT f) f + ∫ (x : Space), W x * ((ml f) f) x)) C ∧ ∀ (x : Cf 16), (∀ (i j : Fin 22), j ≠ i → ap x R i ≠ ap x R j) → (∀ (i : Fin 22) (a : Fin 2), ap x R i ≠ AA a) → ∑ i, W (x i) + (L + 2 * C) ≤ particles.potential (ap x R)
  obtain ⟨C,t,c⟩:=clus h R
  --> C : ℝ;  t : Tr (fun f => ((wf (VV R)) f) f - te * ((HH 3e-2) f) f) C
  --> c : 2 * (1 + de) * (1 + cst 3) * C ≤ cst 5 + tt R
  have d:=((And.left (And.right (And.right (And.right (And.right (And.right (And.right (And.right h))))))))).1
  --> d : 0 < de
  have k:0≤kap:=by unfold kap;/-> ⊢ 0 ≤ 1 + 1 / de -/ positivity
  have g:Gram' nl ddd 1:=fun x=>by
    --> x : ℕ → ℝ  ⊢ (ip (lin nl x ddd)) (lin nl x ddd) ≤ 1 * ∑ a ∈ range nl, x a ^ 2
    have P:0≤QF nl x _:=((And.left (And.right (And.right (And.right (And.right (And.right (And.right (And.right (And.right (And.right (And.right (And.right (And.right (And.right (And.right (And.right (And.right (And.right (And.right (And.right (And.right (And.right h))))))))))))))))))))))) x
    --> P : 0 ≤ QF nl x fun i j => ↑(if i = j then 1 else 0) - dD j i
    push_cast at P;rwa [Qs,Qd,QB ip ddd ddd fun i _ j _=>by rw [ddd,ddd,←NNe,swp];rfl,sub_nonneg] at P
  have t1:Tr (fun f=>∑ k∈range nf,ip (fff k) f^2) trf:=⟨Fin nf,inferInstance,fun i=>fff i,fun f=>(sum_range _).le,by simp only [trf,NNe];/-> ⊢ ∑ x, (ip (fff ↑x)) (fff ↑x) ≤ ∑ x ∈ range nf, (ip ((Hop 3e-2) (vv (fc x)))) ((Hop 3e-2) (vv (fc x))) -/ exact (sum_range fun k=>ip (fff k) (fff k)).ge⟩
  have V (x):=(Vb h R x).1
  --> V : ∀ (x : Space), 0 ≤ (VV R) x
  have T:=(t1.add ((trc h t).sm (c:=1+de) (by positivity))).add ((trL lll g (VV R) V 0.0000001 (by norm_num)).sm k)
  --> T : Tr (fun f => ∑ k ∈ range nf, (ip (fff k)) f ^ 2 + (1 + de) * (((wf (VV R)) (f - L0 f)) (f - L0 f) - te * ((HH 3e-2) (f - L0 f)) (f - L0 f)) + kap * (((wf (VV R)) (L0 f)) (L0 f) - 1e-7 * (ip f) f)) (trf + (1 + de) * ((1 + cst 3) * C) + kap * (ip (VV R)) (∑ a ∈ range nl, (ml (lll a)) (lll a)))
  let W (y):=(0.03+kap*0.0000001)-(UU y+VV R y+0.00001*hy R y)
  let J (f:S) (A:Space):=∫ x,1/‖x-A‖^2*f x
  have I (f:S):HI (fun x=>W x*f x) ((0.03+kap*0.0000001)*It f+ -1*(ip UU f+ip (VV R) f+0.00001*(∑ j,J f (R j)+5*∑ a,J f (AA a)))) := by
    have j (A):HI _ (J f A):=⟨sing2 f A,rfl⟩
    --> j : ∀ (A : Space), HI (fun x => 1 / ‖x - A‖ ^ 2 * f x) (J f A)
    refine ((HI.sm ⟨f.integrable,(It_ap f).symm⟩ _).add ((((hip UU f).add (hip _ f)).add (((HI.sum _ fun i _=>j (R i)).add ((HI.sum _ fun i _=>j (AA i)).sm _)).sm _)).sm _)).cg (fun x=>?_) rfl
    --> x : Space
    --> ⊢ (3e-2 + kap * 1e-7) * f x + -1 * (UU x * f x + (VV R) x * f x + 1e-5 * (∑ i, 1 / ‖x - R i‖ ^ 2 * f x + 5 * ∑ i, 1 / ‖x - AA i‖ ^ 2 * f x)) = W x * f x
    simp only [W,hy,←sum_mul];/-> ⊢ (3e-2 + kap * 1e-7) * f x + -1 * (UU x * f x + (VV R) x * f x + 1e-5 * ((∑ i, 1 / ‖x - R i‖ ^ 2) * f x + 5 * ((∑ i, 1 / ‖x - AA i‖ ^ 2) * f x))) = (3e-2 + kap * 1e-7 - (UU x + (VV R) x + 1e-5 * (∑ i, 1 / ‖x - R i‖ ^ 2 + 5 * ∑ i, 1 / ‖x - AA i‖ ^ 2))) * f x -/ ring
  refine ⟨W,_,fun f=>(I f).1,T.mono (fun f=>?_) le_rfl,fun x p q=>?_⟩
  --> f : S
  --> ⊢ … ≤ ∑ k ∈ range nf, (ip (fff k)) f ^ 2 + (1 + de) * (((wf (VV R)) (f - L0 f)) (f - L0 f) - te * ((HH 3e-2) (f - L0 f)) (f - L0 f)) + kap * (((wf (VV R)) (L0 f)) (L0 f) - 1e-7 * (ip f) f)
  · rw [(I _).2,It_ml,←wf_e,←wf_e]
    --> ⊢ -((TT f) f + ((3e-2 + kap * 1e-7) * (ip f) f + -1 * (((wf UU) f) f + ((wf (VV R)) f) f + 1e-5 * (∑ j, J ((ml f) f) (R j) + 5 * ∑ a, J ((ml f) f) (AA a))))) ≤ …
    have j {n} (R:Cf n):∑ j,J (ml f f) (R j)≤n*(8*TT f f):=(sum_le_sum fun j _=>hardy (R j) f).trans (by simp)
    have a:=j R;have b:=j AA;have c:=cert h f
    --> a : ∑ j, J ((ml f) f) (R j) ≤ ↑6 * (8 * (TT f) f);  b : ∑ j, J ((ml f) f) (AA j) ≤ ↑2 * (8 * (TT f) f)
    --> c : th * ((HH 3e-2) (f - L0 f)) (f - L0 f) ≤ 0.99872 * ((HH 3e-2) f) f - ((wf UU) f) f + ∑ k ∈ range nf, (ip (fff k)) f ^ 2
    generalize L0 f=u at *
    --> u : S;  c : th * ((HH 3e-2) (f - u)) (f - u) ≤ …
    --> ⊢ … ≤ ∑ k ∈ range nf, (ip (fff k)) f ^ 2 + (1 + de) * (((wf (VV R)) (f - u)) (f - u) - te * ((HH 3e-2) (f - u)) (f - u)) + kap * (((wf (VV R)) u) u - 1e-7 * (ip f) f)
    have e:wf (VV R) f f≤(1+de)*wf (VV R) (f-u) (f-u)+kap*wf (VV R) u u := by
      rw [←sub_nonneg];refine (div_nonneg (wf_nn V (de•(f-u)-u)) d.le).trans (le_of_eq ?_)
      --> ⊢ ((wf (VV R)) (de • (f - u) - u)) (de • (f - u) - u) / de = … - ((wf (VV R)) f) f
      simp only [kap,map_smul,map_sub,LinearMap.sub_apply,LinearMap.smul_apply,smul_eq_mul];field_simp;/-> ⊢ de * (de * (((wf (VV R)) f) f - ((wf (VV R)) u) f) - ((wf (VV R)) u) f - (de * (((wf (VV R)) f) u - ((wf (VV R)) u) u) - ((wf (VV R)) u) u)) - (de * (((wf (VV R)) f) u - ((wf (VV R)) u) u) - ((wf (VV R)) u) u) = de * (1 + de) * (((wf (VV R)) f) f - ((wf (VV R)) u) f - (((wf (VV R)) f) u - ((wf (VV R)) u) u)) + ((wf (VV R)) u) u * (de + 1) - de * ((wf (VV R)) f) f -/ ring
    rw [HH_ap _ f f,th] at c;push_cast at a b;/-> a : ∑ j, J ((ml f) f) (R j) ≤ 6 * (8 * (TT f) f);  b : ∑ j, J ((ml f) f) (AA j) ≤ 2 * (8 * (TT f) f);  c : (1 + de) * te * ((HH 3e-2) (f - u)) (f - u) ≤ 0.99872 * ((TT f) f + 3e-2 * (ip f) f) - ((wf UU) f) f + ∑ k ∈ range nf, (ip (fff k)) f ^ 2 -/ linarith [ip_nn f]
  --> x : Cf 16;  p : ∀ (i j : Fin 22), j ≠ i → ap x R i ≠ ap x R j
  --> q : ∀ (i : Fin 22) (a : Fin 2), ap x R i ≠ AA a
  --> ⊢ ∑ i, W (x i) + (L + 2 * (trf + (1 + de) * ((1 + cst 3) * C) + kap * (ip (VV R)) (∑ a ∈ range nl, (ml (lll a)) (lll a)))) ≤ particles.potential (ap x R)
  have o:=onsa h x R p q
  --> o : ons + tt R + 2 * kap * (ip (VV R)) (∑ a, rad 4 (AA a)) - ∑ i, (UU (x i) + (VV R) (x i) + 1e-5 * hy R (x i)) ≤ particles.potential (ap x R)
  have r:=mul_le_mul_of_nonneg_left (rerr h R) k
  --> r : kap * (ip (VV R)) rho ≤ kap * ((ip (VV R)) (∑ a, rad 4 (AA a)) + rer)
  simp only [W,sum_sub_distrib,sum_const,card_univ,Fintype.card_fin,nsmul_eq_mul,Nat.cast_ofNat]
  --> ⊢ 16 * (3e-2 + kap * 1e-7) - ∑ x_1, (UU (x x_1) + (VV R) (x x_1) + 1e-5 * hy R (x x_1)) + … ≤ particles.potential (ap x R)
  unfold low at l;unfold rho at r;/-> l : L ≤ ons - 16 * (3e-2 + kap * 1e-7) - 2 * trf - cst 5 - 2 * kap * rer;  r : kap * (ip (VV R)) (∑ a ∈ range nl, (ml (lll a)) (lll a)) ≤ kap * ((ip (VV R)) (∑ a, rad 4 (AA a)) + rer) -/ linarith
end Z
end

noncomputable section
open MeasureTheory Real Filter Topology
open Finset hiding inf sup
namespace Z
open Numerics
lemma subs {a:ℝ} (h:0<a) (d:ℝ) : IntegrableOn (fun t:ℝ=>ovl (t^2) a d) (Set.Ioi 0)∧2/√π*∫ t:ℝ in Set.Ioi 0,ovl (t^2) a d=kp a d := by
  let f (t:ℝ):=t/√(t^2+a)
  have p (t:ℝ):0<t^2+a:=by positivity
  have q (t:ℝ):=sqrt_pos.2 (p t)
  --> q : ∀ (t : ℝ), 0 < √(t ^ 2 + a)
  have s (t:ℝ):=sq_sqrt (p t).le
  --> s : ∀ (t : ℝ), √(t ^ 2 + a) ^ 2 = t ^ 2 + a
  have f2 (t:ℝ):f t^2=t^2/(t^2+a):=by simp only [f,div_pow,s]
  have D (t:ℝ) (_:t∈Set.Ioi 0):HasDerivWithinAt f (a/((t^2+a)*√(t^2+a))) (Set.Ioi 0) t:=by
    refine (((hasDerivAt_id' t).div (((hasDerivAt_pow 2 t).add_const a).sqrt (p t).ne') (q t).ne').congr_deriv ?_).hasDerivWithinAt
    --> ⊢ (1 * √(t ^ 2 + a) - t * (↑2 * t ^ (2 - 1) / (2 * √(t ^ 2 + a)))) / √(t ^ 2 + a) ^ 2 = a / ((t ^ 2 + a) * √(t ^ 2 + a))
    have:=q t
    --> this : 0 < √(t ^ 2 + a)
    rw [s];field_simp;rw [s];norm_num;/-> ⊢ (t ^ 2 + a) * 2 - t * 2 * t = a * 2 -/ ring
  have I:Set.InjOn f (Set.Ioi 0):=fun x hx y hy e=>by
    --> x : ℝ;  hx : x ∈ Set.Ioi 0;  y : ℝ;  hy : y ∈ Set.Ioi 0;  e : f x = f y  ⊢ x = y
    have k:=f2 x
    --> k : f x ^ 2 = x ^ 2 / (x ^ 2 + a)
    rw [e,f2,div_eq_div_iff (p _).ne' (p _).ne'] at k
    --> k : y ^ 2 * (x ^ 2 + a) = x ^ 2 * (y ^ 2 + a)
    exact (sq_eq_sq₀ (le_of_lt hx) (le_of_lt hy)).1 (mul_right_cancel₀ h.ne' (by linarith))
  have M:f '' Set.Ioi 0=Set.Ioo 0 1:=by
    ext u;constructor
    --> u : ℝ  ⊢ u ∈ f '' Set.Ioi 0 → u ∈ Set.Ioo 0 1
    · rintro ⟨t,k,rfl⟩
      --> t : ℝ;  k : t ∈ Set.Ioi 0  ⊢ f t ∈ Set.Ioo 0 1
      exact ⟨div_pos k (q t),(div_lt_one (q t)).2 (lt_sqrt_of_sq_lt (by linarith))⟩
    --> u : ℝ  ⊢ u ∈ Set.Ioo 0 1 → u ∈ f '' Set.Ioi 0
    rintro ⟨b,c⟩
    --> b : 0 < u;  c : u < 1
    have:0<1-u^2:=by nlinarith
    have k:0<a*u^2/(1-u^2):=by positivity
    refine ⟨_,sqrt_pos.2 k,(sq_eq_sq₀ (by simp only [f];positivity) b.le).1 ?_⟩
    --> ⊢ f √(a * u ^ 2 / (1 - u ^ 2)) ^ 2 = u ^ 2
    rw [f2,sq_sqrt k.le];field_simp;/-> ⊢ 1 = u ^ 2 + (1 - u ^ 2) -/ ring
  have e (t:ℝ):ovl (t^2) a d=π*√π/a*(|a/((t^2+a)*√(t^2+a))| • exp (-(a*d)*f t^2)):=by
    rw [ovl,p3,abs_of_pos (by positivity),f2,sqrt_div pi_pos.le,smul_eq_mul,←mul_assoc (π*√π/a)]
    --> ⊢ π / (t ^ 2 + a) * (√π / √(t ^ 2 + a)) * rexp (-(t ^ 2 * a / (t ^ 2 + a)) * d) = π * √π / a * (a / ((t ^ 2 + a) * √(t ^ 2 + a))) * rexp (-(a * d) * (t ^ 2 / (t ^ 2 + a)))
    congr 1
    --> ⊢ π / (t ^ 2 + a) * (√π / √(t ^ 2 + a)) = π * √π / a * (a / ((t ^ 2 + a) * √(t ^ 2 + a)))
    · field_simp
    --> ⊢ rexp (-(t ^ 2 * a / (t ^ 2 + a)) * d) = rexp (-(a * d) * (t ^ 2 / (t ^ 2 + a)))
    congr 1;/-> ⊢ -(t ^ 2 * a / (t ^ 2 + a)) * d = -(a * d) * (t ^ 2 / (t ^ 2 + a)) -/ ring
  simp only [e];constructor
  --> ⊢ IntegrableOn (fun t => π * √π / a * |a / ((t ^ 2 + a) * √(t ^ 2 + a))| • rexp (-(a * d) * f t ^ 2)) (Set.Ioi 0) volume
  · refine Integrable.const_mul ((integrableOn_image_iff_integrableOn_abs_deriv_smul measurableSet_Ioi D I fun u=>exp (-(a*d)*u^2)).1 ?_) _
    --> ⊢ IntegrableOn (fun u => rexp (-(a * d) * u ^ 2)) (f '' Set.Ioi 0) volume
    rw [M];/-> ⊢ IntegrableOn (fun u => rexp (-(a * d) * u ^ 2)) (Set.Ioo 0 1) volume -/ exact (Continuous.integrableOn_Icc (by fun_prop)).mono_set Set.Ioo_subset_Icc_self
  --> ⊢ 2 / √π * ∫ (t : ℝ) in Set.Ioi 0, π * √π / a * |a / ((t ^ 2 + a) * √(t ^ 2 + a))| • rexp (-(a * d) * f t ^ 2) = kp a d
  rw [integral_const_mul,←integral_image_eq_integral_abs_deriv_smul measurableSet_Ioi D I fun u=>exp (-(a*d)*u^2),M,kp,boys,intervalIntegral.integral_of_le zero_le_one,integral_Ioc_eq_integral_Ioo]
  --> ⊢ 2 / √π * (π * √π / a * ∫ (x : ℝ) in Set.Ioo 0 1, rexp (-(a * d) * x ^ 2)) = 2 * π / a * ∫ (t : ℝ) in Set.Ioo 0 1, t ^ (2 * 0) * rexp (-(a * d) * t ^ 2) ∂volume
  simp only [mul_zero,pow_zero,one_mul,←mul_assoc];congr 1;/-> ⊢ 2 / √π * (π * √π / a) = 2 * π / a -/ field_simp
lemma ton {a:ℝ} (h:0<a) (c d:ℝ) (F:ℝ→Space→ℝ) (m:Measurable (Function.uncurry F)) (p:∀ t x,0≤F t x) (e:∀ t>0,∃ f g:S,(∀ x,F t x=f x*g x)∧ip f g=c*ovl (t^2) a d) : ∫ x,2/√π*∫ t in Set.Ioi 0,F t x=c*kp a d := by
  have k:∀ᵐ t ∂volume.restrict (Set.Ioi (0:ℝ)),Integrable (F t)∧∫ x,F t x=c*ovl (t^2) a d:=by
    filter_upwards [ae_restrict_mem measurableSet_Ioi] with t ht
    --> t : ℝ;  ht : t ∈ Set.Ioi 0
    obtain ⟨f,g,u,v⟩:=e t ht
    --> f g : S;  u : ∀ (x : Space), F t x = f x * g x;  v : (ip f) g = c * ovl (t ^ 2) a d
    exact ⟨(ml f g).integrable.congr (.of_forall fun x=>by simp [u,ml_ap]),by simp only [←v,u,ip_ap]⟩
  rw [integral_const_mul,←integral_integral_swap,integral_congr_ae (k.mono fun _ k=>k.2),integral_const_mul,mul_left_comm,(subs h d).2]
  --> ⊢ Integrable (Function.uncurry F) ((volume.restrict (Set.Ioi 0)).prod volume)
  refine (integrable_prod_iff m.aestronglyMeasurable).2 ⟨k.mono fun _ k=>k.1,((subs h d).1.const_mul c).congr (k.mono fun t k=>?_)⟩
  --> t : ℝ;  k : Integrable (F t) volume ∧ ∫ (x : Space), F t x = c * ovl (t ^ 2) a d
  --> ⊢ (fun x => c * ovl (x ^ 2) a d) t = (fun x => ∫ (y : Space), ‖Function.uncurry F (x, y)‖ ∂volume) t
  simp only [Function.uncurry,norm_of_nonneg (p _ _),k.2]
def C1 (A:Space) : S→ₗ[ℝ]ℝ where
  toFun f:=∫ x,1/‖x-A‖*f x
  map_add' f g:=by rw [←integral_add (sing1 f A) (sing1 g A)];/-> ⊢ ∫ (x : Space), 1 / ‖x - A‖ * (f + g) x = ∫ (a : Space), 1 / ‖a - A‖ * f a + 1 / ‖a - A‖ * g a -/ simp [mul_add]
  map_smul' c f:=by simp [mul_left_comm _ c,integral_const_mul]
lemma C1_ap (A f) : C1 A f=∫ x,1/‖x-A‖*f x := rfl
lemma C1g {a:ℝ} (h:0<a) (A B) : C1 B (ga a A)=kp a (ds A B) := by
  rw [←one_mul (kp _ _),←ton h 1 _ (fun t x=>exp (-‖x-B‖^2*t^2)*ga a A x) (Continuous.measurable (by fun_prop)) (fun t x=>by rw [ga_ap h];positivity),C1_ap]
  --> ⊢ ∫ (x : Space), 1 / ‖x - B‖ * (ga a A) x = ∫ (x : Space), 2 / √π * ∫ (t : ℝ) in Set.Ioi 0, rexp (-‖x - B‖ ^ 2 * t ^ 2) * (ga a A) x
  · congr 1;ext x
    --> x : Space
    --> ⊢ 1 / ‖x - B‖ * (ga a A) x = 2 / √π * ∫ (t : ℝ) in Set.Ioi 0, rexp (-‖x - B‖ ^ 2 * t ^ 2) * (ga a A) x
    rw [integral_mul_const,integral_gaussian_Ioi,sqrt_div pi_pos.le,sqrt_sq (norm_nonneg _)];/-> ⊢ 1 / ‖x - B‖ * (ga a A) x = 2 / √π * (√π / ‖x - B‖ / 2 * (ga a A) x) -/ field_simp
  --> ⊢ ∀ t > 0, ∃ f g, (∀ (x : Space), rexp (-‖x - B‖ ^ 2 * t ^ 2) * (ga a A) x = f x * g x) ∧ (ip f) g = 1 * ovl (t ^ 2) a (ds A B)
  intro t p
  --> t : ℝ;  p : t > 0
  have q:=pow_pos p 2
  --> q : 0 < t ^ 2
  exact ⟨ga (t^2) B,ga a A,fun x=>by rw [ga_ap q,ds_n];congr 2;ring,by rw [ip_ga q h,ds_c,one_mul]⟩
lemma C1i (f g:S) : Integrable (fun y=>f y*C1 y g)∧Integrable fun y=>‖f y‖*∫ x,‖1/‖x-y‖*g x‖ := by
  obtain ⟨C,h⟩:=sing 1 (by norm_num) g
  --> C : ℝ
  --> h : ∀ (A : Space), Integrable (fun x => 1 / ‖x - A‖ ^ 1 * g x) volume ∧ ∫ (x : Space), ‖1 / ‖x - A‖ ^ 1 * g x‖ ≤ C
  simp only [pow_one] at h
  --> h : ∀ (A : Space), Integrable (fun x => 1 / ‖x - A‖ * g x) volume ∧ ∫ (x : Space), ‖1 / ‖x - A‖ * g x‖ ≤ C
  have m:StronglyMeasurable fun p:Space×Space=>1/‖p.2-p.1‖*g p.2:=by
    have:=g.continuous.measurable
    --> this : Measurable ⇑g
    exact Measurable.stronglyMeasurable (by fun_prop)
  exact ⟨f.integrable.mul_bdd (c:=C) m.integral_prod_right'.aestronglyMeasurable (.of_forall fun y=>(norm_integral_le_integral_norm _).trans (h y).2),f.integrable.norm.mul_bdd (c:=C) m.norm.integral_prod_right'.aestronglyMeasurable (.of_forall fun y=>by rw [norm_of_nonneg (integral_nonneg fun _=>norm_nonneg _)];/-> y : Space  ⊢ ∫ (x : Space), ‖1 / ‖x - y‖ * g x‖ ≤ C -/ exact (h y).2)⟩
def C2 : BF := LinearMap.mk₂ ℝ (fun f g=>∫ y,f y*C1 y g)
  (fun a b c=>by rw [←integral_add (C1i _ _).1 (C1i _ _).1];/-> ⊢ ∫ (y : Space), (a + b) y * (C1 y) c = ∫ (a_1 : Space), a a_1 * (C1 a_1) c + b a_1 * (C1 a_1) c -/ simp [add_mul])
  (fun a b c=>by simp [mul_assoc,integral_const_mul])
  (fun a b c=>by rw [←integral_add (C1i _ _).1 (C1i _ _).1];/-> ⊢ ∫ (y : Space), a y * (C1 y) (b + c) = ∫ (a_1 : Space), a a_1 * (C1 a_1) b + a a_1 * (C1 a_1) c -/ simp [mul_add])
  (fun a b c=>by simp [mul_left_comm _ a,integral_const_mul])
lemma C2_ap (f g) : C2 f g=∫ y,f y*C1 y g := rfl
lemma C2g {a b:ℝ} (h:0<a) (k:0<b) (A B) : C2 (ga a A) (ga b B)=ke a b (ds A B) := by
  rw [ke,q3e,←ton (by positivity) _ _ (fun t x=>ga a A x*ovl (t^2) b (ds B x)),C2_ap]
  --> ⊢ ∫ (y : Space), (ga a A) y * (C1 y) (ga b B) = ∫ (x : Space), 2 / √π * ∫ (t : ℝ) in Set.Ioi 0, (ga a A) x * ovl (t ^ 2) b (ds B x)
  · congr 1;ext x;rw [C1g k,integral_const_mul,←(subs k _).2];/-> x : Space  ⊢ (ga a A) x * (2 / √π * ∫ (t : ℝ) in Set.Ioi 0, ovl (t ^ 2) b (ds B x)) = 2 / √π * ((ga a A) x * ∫ (a : ℝ) in Set.Ioi 0, ovl (a ^ 2) b (ds B x)) -/ ring
  --> ⊢ Measurable (Function.uncurry fun t x => (ga a A) x * ovl (t ^ 2) b (ds B x))
  · have:=(ga a A).continuous.measurable
    --> this : Measurable ⇑(ga a A)
    simp only [ovl,p3,ds_n];/-> ⊢ Measurable (Function.uncurry fun t x => (ga a A) x * (π / (t ^ 2 + b) * √(π / (t ^ 2 + b)) * rexp (-(t ^ 2 * b / (t ^ 2 + b)) * ‖B - x‖ ^ 2))) -/ fun_prop
  --> ⊢ ∀ (t : ℝ) (x : Space), 0 ≤ (ga a A) x * ovl (t ^ 2) b (ds B x)
  · intro t x;rw [ga_ap h,ovl,p3];/-> t : ℝ;  x : Space  ⊢ 0 ≤ rexp (-a * ds x A) * (π / (t ^ 2 + b) * √(π / (t ^ 2 + b)) * rexp (-(t ^ 2 * b / (t ^ 2 + b)) * ds B x)) -/ positivity
  --> ⊢ ∀ t > 0, ∃ f g, (∀ (x : Space), (ga a A) x * ovl (t ^ 2) b (ds B x) = f x * g x) ∧ (ip f) g = p3 (π / (a + b)) * ovl (t ^ 2) (a * b / (a + b)) (ds A B)
  intro t p
  --> t : ℝ;  p : t > 0
  have q:=pow_pos p 2
  --> q : 0 < t ^ 2
  generalize t^2=s at q
  --> s : ℝ;  q : 0 < s
  --> ⊢ ∃ f g, (∀ (x : Space), (ga a A) x * ovl s b (ds B x) = f x * g x) ∧ (ip f) g = p3 (π / (a + b)) * ovl s (a * b / (a + b)) (ds A B)
  have r:0<s*b/(s+b):=by positivity
  refine ⟨ga a A,p3 (π/(s+b))•ga (s*b/(s+b)) B,fun x=>by simp [ovl,ga_ap r,ds_c B],?_⟩
  --> ⊢ (ip (ga a A)) (p3 (π / (s + b)) • ga (s * b / (s + b)) B) = …
  rw [map_smul,ip_ga h r,smul_eq_mul,ovl,ovl,←mul_assoc,←mul_assoc,p3_m (by positivity),p3_m (by positivity)]
  --> ⊢ p3 (π / (s + b) * (π / (a + s * b / (s + b)))) * rexp (-(a * (s * b / (s + b)) / (a + s * b / (s + b))) * ds A B) = p3 (π / (a + b) * (π / (s + a * b / (a + b)))) * rexp (-(s * (a * b / (a + b)) / (s + a * b / (a + b))) * ds A B)
  congr 2<;>field_simp<;>ring
section
variable {n:ℕ}
lemma oneI (f:Fin n→Space→ℝ) (h:∀ k,Integrable (f k)) (i) (u:Space→ℝ) (p:Integrable fun y=>u y*f i y) : Integrable (fun x:Cf n=>u (x i)*∏ k,f k (x k))∧∫ x:Cf n,u (x i)*∏ k,f k (x k)=(∫ y,u y*f i y)*∏ k,if k=i then 1 else ∫ y,f k y := by
  let g (k) (y:Space):=(if k=i then u y else 1)*f k y
  have e (x:Cf n):u (x i)*∏ k,f k (x k)=∏ k,g k (x k):=by simp only [g,prod_mul_distrib];/-> ⊢ u (x i) * ∏ k, f k (x k) = (∏ x_1, if x_1 = i then u (x x_1) else 1) * ∏ k, f k (x k) -/ simp
  simp only [e];constructor
  --> ⊢ Integrable (fun x => ∏ k, g k (x k)) volume
  · refine Integrable.fintype_prod (f:=g) fun k=>?_
    --> k : Fin n  ⊢ Integrable (g k) volume
    by_cases c:k=i<;>simp [g,c,p,h]
  --> ⊢ ∫ (x : Cf n), ∏ k, g k (x k) = (∫ (y : Space), u y * f i y) * ∏ k, if k = i then 1 else ∫ (y : Space), f k y
  rw [integral_fintype_prod_volume_eq_prod g,←Fintype.prod_ite_eq' i fun _=>∫ y,u y*f i y,←prod_mul_distrib]
  --> ⊢ ∏ i, ∫ (x : Space), g i x = ∏ x, (if x = i then ∫ (y : Space), u y * f i y else 1) * if x = i then 1 else ∫ (y : Space), f x y
  refine prod_congr rfl fun k _=>?_
  --> k : Fin n;  x✝ : k ∈ univ
  --> ⊢ ∫ (x : Space), g k x = (if k = i then ∫ (y : Space), u y * f i y else 1) * if k = i then 1 else ∫ (y : Space), f k y
  by_cases c:k=i<;>simp [g,c]
lemma twoI (f:Fin (n+1)→S) (i j) (h:j≠i) : Integrable (fun x:Cf (n+1)=>1/‖x j-x i‖*∏ k,f k (x k))∧∫ x:Cf (n+1),1/‖x j-x i‖*∏ k,f k (x k)=C2 (f i) (f j)*∏ k,if k=i∨k=j then 1 else ∫ y,f k y := by
  obtain ⟨j,rfl⟩:=Fin.exists_succAbove_eq h
  --> j : Fin n;  h : i.succAbove j ≠ i
  --> ⊢ Integrable (fun x => 1 / ‖x (i.succAbove j) - x i‖ * ∏ k, (f k) (x k)) volume ∧ ∫ (x : Cf (n + 1)), 1 / ‖x (i.succAbove j) - x i‖ * ∏ k, (f k) (x k) = (C2 (f i)) (f (i.succAbove j)) * ∏ k, if k = i ∨ k = i.succAbove j then 1 else ∫ (y : Space), (f k) y
  obtain ⟨a,b⟩:=fubP volume i fun x:Cf (n+1)=>1/‖x (i.succAbove j)-x i‖*∏ k,f k (x k)
  --> a : Integrable (fun p => 1 / ‖ins i p.1 p.2 (i.succAbove j) - ins i p.1 p.2 i‖ * ∏ k, (f k) (ins i p.1 p.2 k)) (volume.prod (Measure.pi fun x => volume)) ↔ Integrable (fun x => 1 / ‖x (i.succAbove j) - x i‖ * ∏ k, (f k) (x k)) (Measure.pi fun x => volume)
  --> b : (∫ (z : Fin (n + 1) → Space), 1 / ‖z (i.succAbove j) - z i‖ * ∏ k, (f k) (z k) ∂Measure.pi fun x => volume) = ∫ (p : Space × (Fin n → Space)), 1 / ‖ins i p.1 p.2 (i.succAbove j) - ins i p.1 p.2 i‖ * ∏ k, (f k) (ins i p.1 p.2 k) ∂volume.prod (Measure.pi fun x => volume)
  have e (y:Space) (z:Cf n):1/‖ins i y z (i.succAbove j)-ins i y z i‖*∏ k,f k (ins i y z k)=f i y*(1/‖z j-y‖*∏ k,f (i.succAbove k) (z k)):=by
    rw [Fin.prod_univ_succAbove _ i];simp [ins];/-> ⊢ ‖z j - y‖⁻¹ * ((f i) y * ∏ x, (f (i.succAbove x)) (z x)) = (f i) y * (‖z j - y‖⁻¹ * ∏ x, (f (i.succAbove x)) (z x)) -/ ring
  simp only [e] at a b
  --> a : Integrable (fun p => (f i) p.1 * (1 / ‖p.2 j - p.1‖ * ∏ k, (f (i.succAbove k)) (p.2 k))) … ↔ …
  --> b : … = ∫ (p : Space × (Fin n → Space)), (f i) p.1 * (1 / ‖p.2 j - p.1‖ * ∏ k, (f (i.succAbove k)) (p.2 k)) ∂…
  have o (y:Space):=oneI (fun k=>f (i.succAbove k)) (fun k=>(f _).integrable) j (fun x=>1/‖x-y‖) (sing1 _ _)
  --> o : ∀ (y : Space), Integrable (fun x => 1 / ‖x j - y‖ * ∏ k, (f (i.succAbove k)) (x k)) volume ∧ ∫ (x : Cf n), 1 / ‖x j - y‖ * ∏ k, (f (i.succAbove k)) (x k) = (∫ (y_1 : Space), 1 / ‖y_1 - y‖ * (f (i.succAbove j)) y_1) * ∏ k, if k = j then 1 else ∫ (y : Space), (f (i.succAbove k)) y
  have p (y:Space):=(oneI (fun k x=>‖f (i.succAbove k) x‖) (fun k=>(f _).integrable.norm) j (fun x=>‖1/‖x-y‖‖) (by simpa only [norm_mul] using (sing1 (f (i.succAbove j)) y).norm)).2
  --> p : ∀ (y : Space), ∫ (x : Cf n), ‖1 / ‖x j - y‖‖ * ∏ k, ‖(f (i.succAbove k)) (x k)‖ = (∫ (y_1 : Space), ‖1 / ‖y_1 - y‖‖ * ‖(f (i.succAbove j)) y_1‖) * ∏ k, if k = j then 1 else ∫ (y : Space), ‖(f (i.succAbove k)) y‖
  have I:Integrable (fun p:Space×Cf n=>f i p.1*(1/‖p.2 j-p.1‖*∏ k,f (i.succAbove k) (p.2 k))) (volume.prod volume):=by
    have m (k):=(f k).continuous.measurable
    --> m : ∀ (k : Fin (n + 1)), Measurable ⇑(f k)
    refine (integrable_prod_iff (Measurable.aestronglyMeasurable (by fun_prop))).2 ⟨.of_forall fun y=>(o y).1.const_mul (f i y),?_⟩
    --> ⊢ Integrable (fun x => ∫ (y : Cf n), ‖(f i) (x, y).1 * (1 / ‖(x, y).2 j - (x, y).1‖ * ∏ k, (f (i.succAbove k)) ((x, y).2 k))‖) volume
    simp only [norm_mul,norm_prod,integral_const_mul,p]
    --> ⊢ Integrable (fun x => ‖(f i) x‖ * ((∫ (y : Space), ‖1 / ‖y - x‖‖ * ‖(f (i.succAbove j)) y‖) * ∏ k, if k = j then 1 else ∫ (y : Space), ‖(f (i.succAbove k)) y‖)) volume
    simp only [←mul_assoc]
    --> ⊢ Integrable (fun x => (‖(f i) x‖ * ∫ (y : Space), …) * …) volume
    exact Integrable.mul_const (by simpa only [norm_mul] using (C1i (f i) (f (i.succAbove j))).2) _
  refine ⟨a.1 I,b.trans ((integral_prod _ I).trans ?_)⟩
  --> ⊢ ∫ (x : Space) (y : Cf n), (f i) (x, y).1 * (1 / ‖(x, y).2 j - (x, y).1‖ * ∏ k, (f (i.succAbove k)) ((x, y).2 k)) = …
  simp only [integral_const_mul,fun y=>(o y).2]
  --> ⊢ ∫ (x : Space), (f i) x * ((∫ (y : Space), 1 / ‖y - x‖ * (f (i.succAbove j)) y) * ∏ k, if k = j then 1 else ∫ (y : Space), (f (i.succAbove k)) y) = …
  rw [Fin.prod_univ_succAbove _ i]
  --> ⊢ … = (C2 (f i)) (f (i.succAbove j)) * ((if i = i ∨ i = i.succAbove j then 1 else ∫ (y : Space), (f i) y) * ∏ i_1, if i.succAbove i_1 = i ∨ i.succAbove i_1 = i.succAbove j then 1 else ∫ (y : Space), (f (i.succAbove i_1)) y)
  simp [←mul_assoc,integral_mul_const,C2_ap,C1_ap]
def CI (F:ℝ→Cf n→ℝ) := (∀ t,Integrable (F t))∧Continuous fun t=>∫ x,F t x
lemma CI.add {F G:ℝ→Cf n→ℝ} (a:CI F) (b:CI G) : CI fun t x=>F t x+G t x := ⟨fun t=>(a.1 t).add (b.1 t),(a.2.add b.2).congr fun t=>(integral_add (a.1 t) (b.1 t)).symm⟩
lemma CI.sum {m} {F:Fin m→ℝ→Cf n→ℝ} (a:∀ i,CI (F i)) : CI fun t x=>∑ i,F i t x := …  -- left out, as it's much like another proof
lemma CIb {f g:Cf n→ℝ} (a:Integrable f) (b:Continuous g) (c:HasCompactSupport g) (k:ℕ) : CI fun t x=>t^k*(g (t•x)*f x) := by
  obtain ⟨C,h⟩:=b.bounded_above_of_compact_support c
  --> C : ℝ;  h : ∀ (x : Cf n), ‖g x‖ ≤ C
  have I (t:ℝ):Integrable fun x=>g (t•x)*f x:=a.bdd_mul (c:=C) (Continuous.aestronglyMeasurable (by fun_prop)) (.of_forall fun _=>h _)
  refine ⟨fun t=>(I t).const_mul _,?_⟩
  --> ⊢ Continuous fun t => ∫ (x : Cf n), (fun t x => t ^ k * (g (t • x) * f x)) t x
  simp only [integral_const_mul]
  --> ⊢ Continuous fun t => t ^ k * ∫ (a : Cf n), g (t • a) * f a
  exact (continuous_pow k).mul (continuous_of_dominated (fun t=>(I t).1) (fun t=>.of_forall fun x=>by rw [norm_mul];exact mul_le_mul_of_nonneg_right (h _) (norm_nonneg _)) (a.norm.const_mul C) (.of_forall fun x=>by fun_prop))
lemma cutf (P:Particles n) (ψ:Cf n→ℝ) (c:ContDiff ℝ (⊤:ℕ∞) ψ) (A:∀ g:Cf n→ℝ,(∀ (σ:Equiv.Perm (Fin n)) x,g (x∘σ)=g x)→P.Allowed fun x=>g x*ψ x) (N:Integrable fun x=>ψ x^2) (K:∀ i k,Integrable fun x=>fderiv ℝ ψ x (Pi.single i (EuclideanSpace.single k 1))^2) (V:Integrable fun x=>P.potential x*ψ x^2) (p:0<∫ x,ψ x^2) (U:ℝ) (u:P.energy ψ<U*∫ x,ψ x^2) : ∃ φ,P.IsState φ∧P.energy φ<U := by
  obtain ⟨B,b,s,z,y⟩:∃ B:Cf n→ℝ,ContDiff ℝ (⊤:ℕ∞) B∧HasCompactSupport B∧B 0=1∧∀ (σ:Equiv.Perm (Fin n)) x,B (x∘σ)=B x:=by
    let b:ContDiffBump (0:Space):=⟨1,2,one_pos,one_lt_two⟩
    refine ⟨fun x=>∏ i,b (x i),contDiff_prod fun i _=>b.contDiff.comp (contDiff_apply ℝ Space i),.intro (isCompact_univ_pi fun _=>b.hasCompactSupport) fun x h=>?_,prod_eq_one fun i _=>b.one_of_mem_closedBall (by simp [b]),fun σ x=>Equiv.prod_comp σ fun i=>b (x i)⟩
    --> x : Cf n;  h : x ∉ Set.univ.pi fun x => tsupport ↑b  ⊢ ∏ i, ↑b (x i) = 0
    obtain ⟨i,h⟩:=not_forall.1 (mt Set.mem_univ_pi.2 h)
    --> i : Fin n;  h : x i ∉ tsupport ↑b
    exact prod_eq_zero (mem_univ i) (image_eq_zero_of_notMem_tsupport h)
  have D (a t:ℝ) (x v:Cf n):fderiv ℝ (fun x=>a*B (t•x)*ψ x) x v=a*(B (t•x)*fderiv ℝ ψ x v+t*fderiv ℝ B (t•x) v*ψ x):=by
    have:HasFDerivAt (fun x=>a*B (t•x)*ψ x) _ x:=(((b.differentiable (by simp) (t•x)).hasFDerivAt.comp x ((hasFDerivAt_id (𝕜:=ℝ) x).const_smul t)).const_mul a).mul (c.differentiable (by simp) x).hasFDerivAt
    --> this : HasFDerivAt (fun x => a * B (t • x) * ψ x) ((a * (B ∘ HSMul.hSMul t) x) • fderiv ℝ ψ x + ψ x • a • fderiv ℝ B (t • x) ∘SL (t • ContinuousLinearMap.id ℝ (Cf n))) x
    rw [this.fderiv];simp;/-> ⊢ a * B (t • x) * (fderiv ℝ ψ x) v + ψ x * (a * (t * (fderiv ℝ B (t • x)) v)) = … -/ ring
  have bc:=b.continuous
  --> bc : Continuous B
  have Q {f:Cf n→ℝ} (h:Integrable f):CI fun t x=>B (t•x)^2*f x:=by simpa [sq] using CIb h (bc.mul bc) s.mul_left 0
  have E:CI fun t x=>kinetic P.mass (fun x=>1*B (t•x)*ψ x) x+P.potential x*(1*B (t•x)*ψ x)^2:=by
    refine .add (.sum fun i=>.sum fun k=>?_) (by convert Q V using 3;/-> x✝ : Cf n  ⊢ P.potential x✝ * (1 * B (x✝¹ • x✝) * ψ x✝) ^ 2 = B (x✝¹ • x✝) ^ 2 * (P.potential x✝ * ψ x✝ ^ 2) -/ ring)
    --> i : Fin n;  k : Fin 3
    --> ⊢ CI fun t x => (fderiv ℝ (fun x => 1 * B (t • x) * ψ x) x) (Pi.single i (EuclideanSpace.single k 1)) ^ 2 / (2 * P.mass i)
    have K:=K i k
    --> K : Integrable (fun x => (fderiv ℝ ψ x) (Pi.single i (EuclideanSpace.single k 1)) ^ 2) volume
    generalize (Pi.single i (EuclideanSpace.single k 1):Cf n)=v at K ⊢
    --> v : Fin n → Space;  K : Integrable (fun x => (fderiv ℝ ψ x) v ^ 2) volume
    --> ⊢ CI fun t x => (fderiv ℝ (fun x => 1 * B (t • x) * ψ x) x) v ^ 2 / (2 * P.mass i)
    have d {f:Cf n→ℝ} (h:ContDiff ℝ (⊤:ℕ∞) f):Continuous fun x=>fderiv ℝ f x v:=(h.continuous_fderiv (by simp)).clm_apply continuous_const
    have X:=((memLp_two_iff_integrable_sq (d c).aestronglyMeasurable).2 K).integrable_mul ((memLp_two_iff_integrable_sq c.continuous.aestronglyMeasurable).2 N)
    --> X : Integrable ((fun x => (fderiv ℝ ψ x) v) * ψ) volume
    convert ((Q (K.div_const (2*P.mass i))).add (CIb (X.div_const (P.mass i)) ((d b).mul bc) s.mul_left 1)).add (CIb (N.div_const (2*P.mass i)) ((d b).mul (d b)) (s.fderiv_apply ℝ v).mul_left 2) using 3
    --> x✝ : Cf n
    --> ⊢ (fderiv ℝ (fun x => 1 * B (x✝¹ • x) * ψ x) x✝) v ^ 2 / (2 * P.mass i) = B (x✝¹ • x✝) ^ 2 * ((fderiv ℝ ψ x✝) v ^ 2 / (2 * P.mass i)) + x✝¹ ^ 1 * (((fun x => (fderiv ℝ B x) v) * B) (x✝¹ • x✝) * (((fun x => (fderiv ℝ ψ x) v) * ψ) x✝ / P.mass i)) + x✝¹ ^ 2 * (((fun x => (fderiv ℝ B x) v) * fun x => (fderiv ℝ B x) v) (x✝¹ • x✝) * (ψ x✝ ^ 2 / (2 * P.mass i)))
    simp only [D,Pi.mul_apply];/-> ⊢ (1 * (B (x✝¹ • x✝) * (fderiv ℝ ψ x✝) v + x✝¹ * (fderiv ℝ B (x✝¹ • x✝)) v * ψ x✝)) ^ 2 / (2 * P.mass i) = … + x✝¹ ^ 1 * ((fderiv ℝ B (x✝¹ • x✝)) v * B (x✝¹ • x✝) * ((fderiv ℝ ψ x✝) v * ψ x✝ / P.mass i)) + x✝¹ ^ 2 * ((fderiv ℝ B (x✝¹ • x✝)) v * (fderiv ℝ B (x✝¹ • x✝)) v * (ψ x✝ ^ 2 / (2 * P.mass i))) -/ ring
  have e:Continuous fun t:ℝ=>P.energy fun x=>1*B (t•x)*ψ x:=E.2
  have l:=e.continuousAt.eventually_lt (x₀:=0) ((Q N).2.const_mul U).continuousAt (by simpa [z] using u)
  --> l : ∀ᶠ (x : ℝ) in 𝓝 0, (P.energy fun x_1 => 1 * B (x • x_1) * ψ x_1) < U * ∫ (x_1 : Cf n), (fun t x => B (t • x) ^ 2 * ψ x ^ 2) x x_1
  have m:=(continuousAt_const (y:=(0:ℝ))).eventually_lt (x₀:=0) (Q N).2.continuousAt (by simpa [z] using p)
  --> m : ∀ᶠ (x : ℝ) in 𝓝 0, 0 < ∫ (x_1 : Cf n), (fun t x => B (t • x) ^ 2 * ψ x ^ 2) x x_1
  obtain ⟨t,t0,l,m⟩:=(l.and m).exists_gt
  --> t : ℝ;  t0 : 0 < t
  --> l : (P.energy fun x => 1 * B (t • x) * ψ x) < U * ∫ (x : Cf n), (fun t x => B (t • x) ^ 2 * ψ x ^ 2) t x
  --> m : 0 < ∫ (x : Cf n), (fun t x => B (t • x) ^ 2 * ψ x ^ 2) t x
  set W:=∫ x,B (t•x)^2*ψ x^2
  obtain ⟨a,r⟩:∃ a:ℝ,a^2=W⁻¹:=⟨_,sq_sqrt (inv_pos.2 m).le⟩
  refine ⟨fun x=>a*B (t•x)*ψ x,⟨by fun_prop,((s.comp_smul t0.ne').mul_left (f:=fun _=>a)).mul_right,A _ fun σ x=>congrArg _ (y σ (t•x)),?_⟩,lt_of_eq_of_lt ?_ ((inv_mul_lt_iff₀' m).2 l)⟩
  --> ⊢ ∫ (x : Fin n → Space), (fun x => a * B (t • x) * ψ x) x ^ 2 = 1
  · simp only [mul_pow,mul_assoc,integral_const_mul,r];/-> ⊢ W⁻¹ * ∫ (a : Fin n → Space), B (t • a) ^ 2 * ψ a ^ 2 = 1 -/ exact inv_mul_cancel₀ m.ne'
  --> ⊢ (P.energy fun x => a * B (t • x) * ψ x) = W⁻¹ * P.energy fun x => 1 * B (t • x) * ψ x
  simp only [Particles.energy,kinetic,D,←r];rw [←integral_const_mul];congr 1;ext x
  --> x : Fin n → Space  ⊢ (long)
  simp only [mul_pow,mul_div_assoc,←mul_sum];ring
end
end Z
end

noncomputable section
open MeasureTheory Real Filter Topology
open Finset hiding inf sup
namespace Z
open Numerics
abbrev Pm := Equiv.Perm (Fin 22)
lemma exG : ∃ G:Finset Pm,∀ σ,σ∈G↔∀ i,lab (σ i)=lab i := ⟨univ.filter fun σ=>∀ i,lab (σ i)=lab i,fun _=>mem_filter.trans (and_iff_right (mem_univ _))⟩
def sg (σ:Pm) : ℝ := (Equiv.Perm.sign σ:ℤ)
lemma sg2 (σ) : sg σ*sg σ=1 := by unfold sg;rcases Int.units_eq_one_or (Equiv.Perm.sign σ) with h|h<;>simp [h]
lemma sgs (σ) {i j} (h:i≠j) : sg (σ*Equiv.swap i j)= -sg σ := by simp [sg,h]
def Sl (G:Finset Pm) (f:Fin 22→Fin 22→S) (x:Cf 22) := ∑ σ∈G,sg σ*∏ k,f k (σ k) (x k)
def JK (φ:Fin 22→S) (i j:Fin 22) := C2 (ml (φ i) (φ i)) (ml (φ j) (φ j))-(if lab i=lab j then 1 else 0)*C2 (ml (φ i) (φ j)) (ml (φ i) (φ j))
def EH (φ:Fin 22→S) := ∑ i,TT (φ i) (φ i)/ms (lab i)+(1/2*∑ i,∑ j,qq i*qq j*JK φ i j+∑ i,∑ a,qq i*5*C1 (AA a) (ml (φ i) (φ i))+rep)
lemma sqI (G f) (u:Cf 22→ℝ) (F:Pm→Pm→ℝ) (c:Pm→ℝ) (h:∀ σ∈G,∀ τ∈G,HI (fun x=>u x*∏ k,ml (f k (σ k)) (f k (τ k)) (x k)) (F σ τ)) (e:∀ σ∈G,∑ τ∈G,sg σ*sg τ*F σ τ=c σ) : HI (fun x=>u x*Sl G f x^2) (∑ σ∈G,c σ) := by
  refine (HI.sum G fun σ p=>HI.sum G fun τ q=>(h σ p τ q).sm (sg σ*sg τ)).cg (fun x=>?_) (sum_congr rfl e)
  --> x : Cf 22
  --> ⊢ ∑ i ∈ G, ∑ i_1 ∈ G, sg i * sg i_1 * (u x * ∏ k, ((ml (f k (i k))) (f k (i_1 k))) (x k)) = u x * Sl G f x ^ 2
  rw [Sl,sq,sum_mul_sum];simp only [mul_sum,ml_ap,prod_mul_distrib]
  --> ⊢ ∑ x_1 ∈ G, ∑ x_2 ∈ G, sg x_1 * sg x_2 * (u x * ((∏ x_3, (f x_3 (x_1 x_3)) (x x_3)) * ∏ x_3, (f x_3 (x_2 x_3)) (x x_3))) = ∑ x_1 ∈ G, ∑ i ∈ G, u x * ((sg x_1 * ∏ k, (f k (x_1 k)) (x k)) * (sg i * ∏ k, (f k (i k)) (x k)))
  exact sum_congr rfl fun _ _=>sum_congr rfl fun _ _=>by ring
lemma Slc (G f) : ContDiff ℝ (⊤:ℕ∞) (Sl G f) := ContDiff.sum fun σ _=>contDiff_const.mul (contDiff_prod fun k _=>((f _ _).smooth ⊤).comp (contDiff_apply ℝ Space k))
lemma Sld (G) (φ:Fin 22→S) (i k x) : fderiv ℝ (Sl G fun _=>φ) x (Pi.single i (EuclideanSpace.single k 1))=Sl G (fun j a=>if j=i then dd k (φ a) else φ a) x := by
  refine HasDerivAt.unique (((Slc G _).differentiable (by simp) x).hasFDerivAt.hasLineDerivAt _) (HasDerivAt.fun_sum fun σ _=>.const_mul _ ?_)
  --> σ : Pm;  x✝ : σ ∈ G
  --> ⊢ HasDerivAt (fun t => ∏ k_1, ((fun x => φ) k_1 (σ k_1)) ((x + t • Pi.single i (EuclideanSpace.single k 1)) k_1)) (∏ k_1, (… k_1 (σ k_1)) (x k_1)) 0
  simp only [←mul_prod_erase univ _ (mem_univ i)]
  --> ⊢ HasDerivAt (fun t => (φ (σ i)) (… i) * ∏ x_1 ∈ univ.erase i, (φ (σ x_1)) ((x + t • Pi.single i (EuclideanSpace.single k 1)) x_1)) ((if True then (dd k) (φ (σ i)) else φ (σ i)) (x i) * ∏ x_1 ∈ univ.erase i, (if x_1 = i then (dd k) (φ (σ x_1)) else φ (σ x_1)) (x x_1)) 0
  have e (t:ℝ):∏ j∈univ.erase i,φ (σ j) ((x+t•(Pi.single i (EuclideanSpace.single k 1):Cf 22)) j)=∏ j∈univ.erase i,(if j=i then dd k (φ (σ j)) else φ (σ j)) (x j):=prod_congr rfl fun j h=>by simp [ne_of_mem_erase h]
  simp only [e]
  --> ⊢ HasDerivAt (fun t => … * ∏ j ∈ univ.erase i, (if j = i then (dd k) (φ (σ j)) else φ (σ j)) (x j)) (… * ∏ j ∈ univ.erase i, (if j = i then (dd k) (φ (σ j)) else φ (σ j)) (x j)) 0
  simp only [if_true,Pi.add_apply,Pi.smul_apply,Pi.single_eq_same]
  --> ⊢ HasDerivAt (fun t => (φ (σ i)) (x i + t • EuclideanSpace.single k 1) * …) (((dd k) (φ (σ i))) (x i) * …) 0
  exact ((dd_line k (φ (σ i)) (x i) 0).congr_deriv (by simp)).mul_const _
lemma slat (φ:Fin 22→S) (o:∀ i j:Fin 22,lab i=lab j→ip (φ i) (φ j)=if i=j then 1 else 0) (U) (u:EH φ<U) : ∃ ψ,particles.IsState ψ∧particles.energy ψ<U := by
  obtain ⟨G,g⟩:=exG
  --> G : Finset Pm;  g : ∀ (σ : Pm), σ ∈ G ↔ ∀ (i : Fin 22), lab ↑(σ i) = lab ↑i
  have O {σ τ} (p:σ∈G) (q:τ∈G) (k):∫ y,ml (φ (σ k)) (φ (τ k)) y=if σ k=τ k then 1 else 0:=by
    rw [←It_ap,It_ml,o];/-> ⊢ lab ↑(σ k) = lab ↑(τ k) -/ rw [(g σ).1 p,(g τ).1 q]
  have sw {σ} (p:σ∈G) (i j:Fin 22):σ*Equiv.swap i j∈G↔lab i=lab j:=by
    simp only [g,Equiv.Perm.mul_apply,(g σ).1 p]
    --> ⊢ (∀ (i_1 : Fin 22), lab ↑((Equiv.swap i j) i_1) = lab ↑i_1) ↔ lab ↑i = lab ↑j
    exact ⟨fun h=>by simpa using h j,fun h k=>by rw [Equiv.swap_apply_def];split_ifs with a b;/-> h : lab ↑i = lab ↑j;  k : Fin 22;  a : k = i  ⊢ lab ↑j = lab ↑k -/ exacts [a▸h.symm,b▸h,rfl]⟩
  have ex (σ τ:Pm) (i) (h:∀ k,k≠i→σ k=τ k):τ=σ:=Equiv.ext fun k=>by
    --> σ τ : Pm;  i : Fin 22;  h : ∀ (k : Fin 22), k ≠ i → σ k = τ k;  k : Fin 22  ⊢ τ k = σ k
    obtain ⟨m,e⟩:=τ.surjective (σ i)
    --> m : Fin 22;  e : τ m = σ i
    have:=σ.injective (a₁:=m) (a₂:=i)
    --> this : σ m = σ i → m = i
    clear*-h e this;grind
  have one (f:Fin 22→Fin 22→S) (i) (e:∀ k,k≠i→f k=φ) (u:Space→ℝ) (I:∀ f:S,Integrable fun y=>u y*f y):HI (fun x=>u (x i)*Sl G f x^2) (∑ σ∈G,∫ y,u y*ml (f i (σ i)) (f i (σ i)) y):=by
    refine sqI G f _ _ _ (fun σ _ τ _=>oneI (fun k=>ml (f k (σ k)) (f k (τ k))) (fun k=>SchwartzMap.integrable _) i u (I _)) fun σ p=>?_
    --> σ : Pm;  p : σ ∈ G
    --> ⊢ ∑ τ ∈ G, sg σ * sg τ * ((∫ (y : Space), u y * ((ml (f i (σ i))) (f i (τ i))) y) * ∏ k, if k = i then 1 else ∫ (y : Space), ((ml (f k (σ k))) (f k (τ k))) y) = …
    rw [sum_eq_single_of_mem σ p,sg2,prod_eq_one,one_mul,mul_one]
    --> ⊢ ∀ x ∈ univ, (if x = i then 1 else ∫ (y : Space), ((ml (f x (σ x))) (f x (σ x))) y) = 1
    · intro k _;split_ifs with c;rfl;/-> k : Fin 22;  a✝ : k ∈ univ;  c : ¬k = i  ⊢ ∫ (y : Space), ((ml (f k (σ k))) (f k (σ k))) y = 1 -/ rw [e k c,O p p,if_pos rfl]
    --> ⊢ ∀ b ∈ G, b ≠ σ → sg σ * sg b * ((∫ (y : Space), u y * ((ml (f i (σ i))) (f i (b i))) y) * ∏ k, if k = i then 1 else ∫ (y : Space), ((ml (f k (σ k))) (f k (b k))) y) = 0
    intro τ q n
    --> τ : Pm;  q : τ ∈ G;  n : τ ≠ σ
    --> ⊢ sg σ * sg τ * ((∫ (y : Space), u y * ((ml (f i (σ i))) (f i (τ i))) y) * ∏ k, if k = i then 1 else ∫ (y : Space), ((ml (f k (σ k))) (f k (τ k))) y) = 0
    obtain ⟨k,a,b⟩:∃ k,k≠i∧σ k≠τ k:=by by_contra! c;/-> c : ∀ (k : Fin 22), k ≠ i → σ k = τ k  ⊢ False -/ exact n (ex σ τ i c)
    rw [prod_eq_zero (mem_univ k),mul_zero,mul_zero];/-> ⊢ (if k = i then 1 else ∫ (y : Space), ((ml (f k (σ k))) (f k (τ k))) y) = 0 -/ rw [if_neg a,e k a,O p q,if_neg b]
  have tw (i j):HI (fun x=>1/‖x j-x i‖*Sl G (fun _=>φ) x^2) (∑ σ∈G,JK φ (σ i) (σ j)):=by
    by_cases n:j=i
    --> n : j = i
    · simp [n,JK,HI]
    --> n : ¬j = i
    refine sqI G _ _ _ _ (fun σ _ τ _=>twoI (n:=21) (fun k=>ml (φ (σ k)) (φ (τ k))) i j n) fun σ p=>?_
    --> σ : Pm;  p : σ ∈ G
    --> ⊢ ∑ τ ∈ G, sg σ * sg τ * ((C2 ((ml (φ (σ i))) (φ (τ i)))) ((ml (φ (σ j))) (φ (τ j))) * ∏ k, if k = i ∨ k = j then 1 else ∫ (y : Space), ((ml (φ (σ k))) (φ (τ k))) y) = JK φ (σ i) (σ j)
    have ne:σ*Equiv.swap i j≠σ:=by simpa using Ne.symm n
    trans ∑ τ∈G,((if τ=σ then C2 (ml (φ (σ i)) (φ (σ i))) (ml (φ (σ j)) (φ (σ j))) else 0)-if τ=σ*Equiv.swap i j then C2 (ml (φ (σ i)) (φ (σ j))) (ml (φ (σ i)) (φ (σ j))) else 0)
    swap;/-> ⊢ ∑ τ ∈ G, ((if τ = σ then (C2 ((ml (φ (σ i))) (φ (σ i)))) ((ml (φ (σ j))) (φ (σ j))) else 0) - if τ = σ * Equiv.swap i j then (C2 ((ml (φ (σ i))) (φ (σ j)))) ((ml (φ (σ i))) (φ (σ j))) else 0) = JK φ (σ i) (σ j) -/ simp [sw p,p,JK,(g σ).1 p]
    --> ⊢ … = ∑ τ ∈ G, ((if τ = σ then (C2 ((ml (φ (σ i))) (φ (σ i)))) ((ml (φ (σ j))) (φ (σ j))) else 0) - if τ = σ * Equiv.swap i j then (C2 ((ml (φ (σ i))) (φ (σ j)))) ((ml (φ (σ i))) (φ (σ j))) else 0)
    refine sum_congr rfl fun τ q=>?_
    --> τ : Pm;  q : τ ∈ G
    --> ⊢ sg σ * sg τ * ((C2 ((ml (φ (σ i))) (φ (τ i)))) ((ml (φ (σ j))) (φ (τ j))) * ∏ k, if k = i ∨ k = j then 1 else ∫ (y : Space), ((ml (φ (σ k))) (φ (τ k))) y) = (if τ = σ then (C2 ((ml (φ (σ i))) (φ (σ i)))) ((ml (φ (σ j))) (φ (σ j))) else 0) - if τ = σ * Equiv.swap i j then (C2 ((ml (φ (σ i))) (φ (σ j)))) ((ml (φ (σ i))) (φ (σ j))) else 0
    simp only [O p q]
    --> ⊢ sg σ * sg τ * (… * ∏ x, if x = i ∨ x = j then 1 else if σ x = τ x then 1 else 0) = …
    by_cases a:τ=σ
    --> a : τ = σ
    · simp only [a,ne.symm,sg2];/-> ⊢ 1 * (… * ∏ x, if x = i ∨ x = j then 1 else if True then 1 else 0) = (if True then (C2 ((ml (φ (σ i))) (φ (σ i)))) ((ml (φ (σ j))) (φ (σ j))) else 0) - if False then … else 0 -/ simp
    --> a : ¬τ = σ
    by_cases b:τ=σ*Equiv.swap i j
    --> b : τ = σ * Equiv.swap i j
    · rw [if_neg a,if_pos b,b,sgs σ (Ne.symm n),prod_eq_one]
      --> ⊢ sg σ * -sg σ * ((C2 ((ml (φ (σ i))) (φ ((σ * Equiv.swap i j) i)))) ((ml (φ (σ j))) (φ ((σ * Equiv.swap i j) j))) * 1) = 0 - …
      · simp [sg2,mlc (φ (σ j))]
      --> ⊢ ∀ x ∈ univ, (if x = i ∨ x = j then 1 else if σ x = (σ * Equiv.swap i j) x then 1 else 0) = 1
      intro k _;by_cases c:k=i∨k=j;/-> k : Fin (21 + 1);  a✝ : k ∈ univ;  c : k = i ∨ k = j  ⊢ (if k = i ∨ k = j then 1 else if σ k = (σ * Equiv.swap i j) k then 1 else 0) = 1 -/ exact if_pos c
      --> k : Fin (21 + 1);  a✝ : k ∈ univ;  c : ¬(k = i ∨ k = j)
      --> ⊢ (if k = i ∨ k = j then 1 else if σ k = (σ * Equiv.swap i j) k then 1 else 0) = 1
      simp [Equiv.swap_apply_of_ne_of_ne (not_or.1 c).1 (not_or.1 c).2]
    --> b : ¬τ = σ * Equiv.swap i j
    obtain ⟨k,c,d⟩:∃ k,¬(k=i∨k=j)∧σ k≠τ k:=by
      by_contra! c
      --> c : ∀ (k : Fin 22), k ≠ i ∧ k ≠ j → σ k = τ k  ⊢ False
      obtain ⟨m,e⟩:=σ.surjective (τ j)
      --> m : Fin 22;  e : σ m = τ j
      have t:=τ.injective (a₁:=m) (a₂:=j)
      --> t : τ m = τ j → m = j
      by_cases z:m=j
      --> z : m = j
      · exact a (ex _ _ i (by clear*-c e z;/-> ⊢ ∀ (k : Fin 22), k ≠ i → σ k = τ k -/ grind))
      --> z : ¬m = j
      refine b (ex _ _ i fun k=>?_)
      --> k : Fin 22  ⊢ k ≠ i → (σ * Equiv.swap i j) k = τ k
      rw [Equiv.Perm.mul_apply,Equiv.swap_apply_def];clear*-c e z t;/-> ⊢ k ≠ i → σ (if k = i then j else if k = j then i else k) = τ k -/ grind
    rw [if_neg a,if_neg b,prod_eq_zero (mem_univ k)];/-> ⊢ sg σ * sg τ * ((C2 ((ml (φ (σ i))) (φ (τ i)))) ((ml (φ (σ j))) (φ (τ j))) * 0) = 0 - 0 -/ simp
    --> ⊢ (if k = i ∨ k = j then 1 else if σ k = τ k then 1 else 0) = 0
    rw [if_neg c,if_neg d]
  --> tw : ∀ (i j : Fin 22), HI (fun x => 1 / ‖x j - x i‖ * Sl G (fun x => φ) x ^ 2) (∑ σ ∈ G, JK φ (σ i) (σ j))
  have N:HI (fun x=>Sl G (fun _=>φ) x^2) (∑ σ∈G,1):=(one (fun _=>φ) 0 (fun _ _=>rfl) (fun _=>1) fun f=>f.integrable.const_mul 1).cg (fun _=>one_mul _) (sum_congr rfl fun σ p=>by simp only [one_mul,O p p,if_true])
  --> N : HI (fun x => Sl G (fun x => φ) x ^ 2) (∑ σ ∈ G, 1)
  have K (i k):HI (fun x=>fderiv ℝ (Sl G fun _=>φ) x (Pi.single i (EuclideanSpace.single k 1))^2) (∑ σ∈G,ip (dd k (φ (σ i))) (dd k (φ (σ i)))):=
    (one (fun j a=>if j=i then dd k (φ a) else φ a) i (fun _ h=>by simp [h]) (fun _=>1) fun f=>f.integrable.const_mul 1).cg (fun _=>by rw [Sld,one_mul]) (by simp only [one_mul,if_true,←It_ap,It_ml])
  --> K : ∀ (i : Fin 22) (k : Fin 3), HI (fun x => (fderiv ℝ (Sl G fun x => φ) x) (Pi.single i (EuclideanSpace.single k 1)) ^ 2) (∑ σ ∈ G, (ip ((dd k) (φ (σ i)))) ((dd k) (φ (σ i))))
  have V:=((((HI.sum univ fun i _=>HI.sum univ fun j _=>(tw i j).sm (qq i*qq j)).sm (1/2)).add (HI.sum univ fun i _=>HI.sum univ fun a _=>(one (fun _=>φ) i (fun _ _=>rfl) (fun y=>1/‖y-AA a‖) fun f=>sing1 f _).sm (qq i*5))).add (N.sm rep)).cg (g:=fun x=>particles.potential x*Sl G (fun _=>φ) x^2) (fun x=>by
    --> x : Fin 22 → Space
    --> ⊢ 1 / 2 * ∑ i, ∑ i_1, qq i * qq i_1 * (1 / ‖x i_1 - x i‖ * Sl G (fun x => φ) x ^ 2) + ∑ i, ∑ i_1, qq i * 5 * (1 / ‖x i - AA i_1‖ * Sl G (fun x => φ) x ^ 2) + rep * Sl G (fun x => φ) x ^ 2 = particles.potential x * Sl G (fun x => φ) x ^ 2
    simp only [←mul_assoc,←sum_mul]
    --> ⊢ (1 / 2 * ∑ i, ∑ i_1, qq i * qq i_1 * (1 / ‖x i_1 - x i‖)) * Sl G (fun x => φ) x ^ 2 + (∑ i, ∑ i_1, qq i * 5 * (1 / ‖x i - AA i_1‖)) * Sl G (fun x => φ) x ^ 2 + rep * Sl G (fun x => φ) x ^ 2 = …
    rw [pot,sum_add_distrib,tri (fun i j=>qq i*qq j*(1/‖x j-x i‖)) fun i j=>by rw [norm_sub_rev];/-> i j : Fin 22  ⊢ qq i * qq j * (1 / ‖x i - x j‖) = qq j * qq i * (1 / ‖x i - x j‖) -/ ring]
    --> ⊢ 1 / 2 * (2 * ∑ i, ∑ j < i, qq i * qq j * (1 / ‖x j - x i‖) + ∑ i, qq i * qq i * (1 / ‖x i - x i‖)) * Sl G (fun x => φ) x ^ 2 + … + rep * Sl G (fun x => φ) x ^ 2 = (∑ x_1, ∑ j < x_1, qq x_1 * qq j * (1 / ‖x x_1 - x j‖) + ∑ x_1, ∑ a, qq x_1 * 5 * (1 / ‖x x_1 - AA a‖) + rep) * Sl G (fun x => φ) x ^ 2
    simp only [sub_self,norm_zero,div_zero,mul_zero,sum_const_zero,norm_sub_rev (x _) (x _)];ring) rfl
  --> V : HI (fun x => particles.potential x * Sl G (fun x => φ) x ^ 2) ((1 / 2 * ∑ i, ∑ i_1, qq i * qq i_1 * ∑ σ ∈ G, JK φ (σ i) (σ i_1) + ∑ i, ∑ i_1, qq i * 5 * ∑ σ ∈ G, ∫ (y : Space), 1 / ‖y - AA i_1‖ * ((ml (φ (σ i))) (φ (σ i))) y) + rep * ∑ σ ∈ G, 1)
  have M (i:Fin 22):particles.mass i=ms (lab i):=by fin_cases i<;>first|rfl|simp [particles,moving,ms,lab]
  have E:particles.energy (Sl G fun _=>φ)=EH φ*∑ σ∈G,1:=by
    refine (((HI.sum univ fun i _=>HI.sum univ fun k _=>(K i k).sm (2*ms (lab i))⁻¹).add V).cg (fun x=>by simp only [kinetic,M,div_eq_inv_mul]) ?_).2
    --> ⊢ ∑ i, ∑ i_1, (2 * ms (lab ↑i))⁻¹ * ∑ σ ∈ G, (ip ((dd i_1) (φ (σ i)))) ((dd i_1) (φ (σ i))) + ((1 / 2 * ∑ i, ∑ i_1, qq i * qq i_1 * ∑ σ ∈ G, JK φ (σ i) (σ i_1) + ∑ i, ∑ i_1, qq i * 5 * ∑ σ ∈ G, ∫ (y : Space), 1 / ‖y - AA i_1‖ * ((ml (φ (σ i))) (φ (σ i))) y) + rep * ∑ σ ∈ G, 1) = EH φ * ∑ σ ∈ G, 1
    simp only [mul_sum,sum_comm (t:=G),←sum_add_distrib (s:=G),←C1_ap]
    --> ⊢ ∑ x ∈ G, (∑ x_1, ∑ x_2, (2 * ms (lab ↑x_1))⁻¹ * (ip ((dd x_2) (φ (x x_1)))) ((dd x_2) (φ (x x_1))) + (∑ x_1, ∑ i, 1 / 2 * (qq x_1 * qq i * JK φ (x x_1) (x i)) + ∑ x_1, ∑ x_2, qq x_1 * 5 * (C1 (AA x_2)) ((ml (φ (x x_1))) (φ (x x_1))) + rep * 1)) = ∑ i ∈ G, EH φ * 1
    refine sum_congr rfl fun σ p=>?_
    --> σ : Pm;  p : σ ∈ G
    --> ⊢ ∑ x, ∑ x_1, (2 * ms (lab ↑x))⁻¹ * (ip ((dd x_1) (φ (σ x)))) ((dd x_1) (φ (σ x))) + (∑ x, ∑ i, 1 / 2 * (qq x * qq i * JK φ (σ x) (σ i)) + ∑ x, ∑ x_1, qq x * 5 * (C1 (AA x_1)) ((ml (φ (σ x))) (φ (σ x))) + rep * 1) = EH φ * 1
    have R (f k:Fin 22→ℝ) (h:∀ i,f i=k (σ i)):∑ i,f i=∑ i,k i:=Fintype.sum_equiv σ _ _ h
    have l:=(g σ).1 p
    --> l : ∀ (i : Fin 22), lab ↑(σ i) = lab ↑i
    simp only [EH,mul_one,mul_sum]
    --> ⊢ … + (… + rep) = ∑ i, (TT (φ i)) (φ i) / ms (lab ↑i) + (∑ x, ∑ i, 1 / 2 * (qq x * qq i * JK φ x i) + ∑ i, ∑ a, qq i * 5 * (C1 (AA a)) ((ml (φ i)) (φ i)) + rep)
    refine congrArg₂ _ (R _ _ fun i=>?_) (congrArg (·+rep) (congrArg₂ _ (R _ _ fun i=>R _ _ fun j=>?_) (R _ _ fun i=>?_)))
    --> i : Fin 22
    --> ⊢ ∑ x, (2 * ms (lab ↑i))⁻¹ * (ip ((dd x) (φ (σ i)))) ((dd x) (φ (σ i))) = (TT (φ (σ i))) (φ (σ i)) / ms (lab ↑(σ i))
    · rw [←mul_sum,TT_ap,l];/-> ⊢ (2 * ms (lab ↑i))⁻¹ * ∑ i_1, (ip ((dd i_1) (φ (σ i)))) ((dd i_1) (φ (σ i))) = (1 / 2 * ∑ k, (ip ((dd k) (φ (σ i)))) ((dd k) (φ (σ i)))) / ms (lab ↑i) -/ ring
    --> i j : Fin 22
    --> ⊢ 1 / 2 * (qq i * qq j * JK φ (σ i) (σ j)) = 1 / 2 * (qq (σ i) * qq (σ j) * JK φ (σ i) (σ j))
    all_goals simp only [qq,l]
  --> E : particles.energy (Sl G fun x => φ) = EH φ * ∑ σ ∈ G, 1
  have P:(0:ℝ)<∑ σ∈G,1:=sum_pos (fun _ _=>one_pos) ⟨1,(g 1).2 fun _=>rfl⟩
  refine cutf particles _ (Slc G fun _=>φ) (fun b s i j n l x=>?_) N.1 (fun i k=>(K i k).1) V.1 (by rwa [N.2]) U (by rw [E,N.2];/-> ⊢ EH φ * ∑ σ ∈ G, 1 < U * ∑ σ ∈ G, 1 -/ exact mul_lt_mul_of_pos_right u P)
  --> b : Cf 22 → ℝ;  s : ∀ (σ : Equiv.Perm (Fin 22)) (x : Fin 22 → Space), b (x ∘ ⇑σ) = b x;  i j : Fin 22
  --> n : i ≠ j
  --> l : ![0, 0, 0, 0, 0, 0, 0, 0, 1, 1, 1, 1, 1, 1, 1, 1, 2, 2, 2, 3, 3, 3] i = ![0, 0, 0, 0, 0, 0, 0, 0, 1, 1, 1, 1, 1, 1, 1, 1, 2, 2, 2, 3, 3, 3] j
  --> x : Fin 22 → Space
  --> ⊢ (fun x => b x * Sl G (fun x => φ) x) (x ∘ ⇑(Equiv.swap i j)) = if ![0, 0, 0, 0, 0, 0, 0, 0, 1, 1, 1, 1, 1, 1, 1, 1, 2, 2, 2, 3, 3, 3] i ∈ [] then (fun x => b x * Sl G (fun x => φ) x) x else -(fun x => b x * Sl G (fun x => φ) x) x
  replace l:lab i=lab j:=by clear*-l;revert i j;/-> ⊢ ∀ (i j : Fin 22), ![0, 0, 0, 0, 0, 0, 0, 0, 1, 1, 1, 1, 1, 1, 1, 1, 2, 2, 2, 3, 3, 3] i = ![0, 0, 0, 0, 0, 0, 0, 0, 1, 1, 1, 1, 1, 1, 1, 1, 2, 2, 2, 3, 3, 3] j → lab ↑i = lab ↑j -/ decide
  rw [if_neg List.not_mem_nil];beta_reduce;rw [s,←mul_neg,Sl,Sl,←sum_neg_distrib]
  --> ⊢ b x * ∑ σ ∈ G, sg σ * ∏ k, (φ (σ k)) ((x ∘ ⇑(Equiv.swap i j)) k) = b x * ∑ x_1 ∈ G, -(sg x_1 * ∏ k, (φ (x_1 k)) (x k))
  refine congrArg _ (sum_nbij' (·*Equiv.swap i j) (·*Equiv.swap i j) (fun σ p=>(sw p i j).2 l) (fun σ p=>(sw p i j).2 l) (by simp) (by simp) fun σ _=>?_)
  --> σ : Pm;  x✝ : σ ∈ G  ⊢ … = -(sg (σ * Equiv.swap i j) * ∏ k, (φ ((σ * Equiv.swap i j) k)) (x k))
  rw [sgs σ n,neg_mul,neg_neg,←Equiv.prod_comp (Equiv.swap i j)];/-> ⊢ sg σ * ∏ i_1, (φ (σ ((Equiv.swap i j) i_1))) ((x ∘ ⇑(Equiv.swap i j)) ((Equiv.swap i j) i_1)) = sg σ * … -/ simp
end Z
end

noncomputable section
open MeasureTheory Real Filter Topology
open Finset hiding inf sup
namespace Z
open Numerics
def bs (a:ℕ) := ga (ha a) (pt (hx a))
lemma hap (a) : 0<ha a := exp_pos _
def gvv (k i:ℕ) := lin 110 (gv k i) bs
lemma bsS (a b) : ip (bs a) (bs b)=hS a b := by rw [bs,bs,ip_ga (hap a) (hap b)];/-> ⊢ ovl (ha a) (ha b) (ds (pt (hx a)) (pt (hx b))) = hS a b -/ rfl
lemma gvs (k i) : gvv (k+1) i=if k< i∧lab i=lab k then gvv k i-(ip (gvv k i) (gvv k k)/ip (gvv k k) (gvv k k))•gvv k k else gvv k i := by
  split_ifs with c<;>ext x<;>simp only [gvv,lin_2,bsS,SchwartzMap.sub_apply,SchwartzMap.smul_apply,smul_eq_mul,lin_ap]
  --> c : k < i ∧ lab i = lab k;  x : Space
  --> ⊢ ∑ i_1 ∈ range 110, gv (k + 1) i i_1 * (bs i_1) x = ∑ i_1 ∈ range 110, gv k i i_1 * (bs i_1) x - ((∑ x ∈ range 110, gv k i x * ∑ x_1 ∈ range 110, gv k k x_1 * hS x x_1) / ∑ x ∈ range 110, gv k k x * ∑ x_1 ∈ range 110, gv k k x_1 * hS x x_1) * ∑ i ∈ range 110, gv k k i * (bs i) x
  · rw [mul_sum,←sum_sub_distrib];refine sC fun a=>?_
    --> a : ℕ  ⊢ gv (k + 1) i a * (bs a) x = gv k i a * (bs a) x - … * (gv k k a * (bs a) x)
    rw [gv.eq_1 (k+1)];simp only [Nat.add_sub_cancel,Nat.succ_ne_zero,if_false,if_pos c];/-> ⊢ (gv k i a - … * gv k k a) * (bs a) x = gv k i a * (bs a) x - ((∑ x ∈ range 110, gv k i x * ∑ x_1 ∈ range 110, gv k k x_1 * hS x x_1) / ∑ x ∈ range 110, gv k k x * ∑ x_1 ∈ range 110, gv k k x_1 * hS x x_1) * (gv k k a * (bs a) x) -/ ring
  --> c : ¬(k < i ∧ lab i = lab k);  x : Space
  --> ⊢ ∑ i_1 ∈ range 110, gv (k + 1) i i_1 * (bs i_1) x = ∑ i_1 ∈ range 110, gv k i i_1 * (bs i_1) x
  refine sC fun a=>?_
  --> a : ℕ  ⊢ gv (k + 1) i a * (bs a) x = gv k i a * (bs a) x
  rw [gv.eq_1 (k+1)];/-> ⊢ (if k + 1 = 0 then hc i a else if k + 1 - 1 < i ∧ lab i = lab (k + 1 - 1) then gv (k + 1 - 1) i a - ((∑ a ∈ range 110, gv (k + 1 - 1) i a * ∑ b ∈ range 110, gv (k + 1 - 1) (k + 1 - 1) b * hS a b) / ∑ a ∈ range 110, gv (k + 1 - 1) (k + 1 - 1) a * ∑ b ∈ range 110, gv (k + 1 - 1) (k + 1 - 1) b * hS a b) * gv (k + 1 - 1) (k + 1 - 1) a else gv (k + 1 - 1) i a) * (bs a) x = gv k i a * (bs a) x -/ simp only [Nat.add_sub_cancel,Nat.succ_ne_zero,if_false,if_neg c]
lemma ip0 (f g:S) (h:ip g g=0) : ip f g=0 := by
  by_contra n
  --> n : ¬(ip f) g = 0  ⊢ False
  have:=ip_nn (f-((ip f f+1)/ip f g)•g)
  --> this : 0 ≤ (ip (f - (((ip f) f + 1) / (ip f) g) • g)) (f - (((ip f) f + 1) / (ip f) g) • g)
  simp only [map_sub,map_smul,LinearMap.sub_apply,LinearMap.smul_apply,smul_eq_mul,h,ip_c g f,mul_zero,sub_zero,div_mul_cancel₀ _ n] at this
  --> this : 0 ≤ (ip f) f - ((ip f) f + 1) - ((ip f) f + 1)
  linarith [ip_nn f]
lemma gvo (k) : ∀ i j,j<k→j< i→lab i=lab j→ip (gvv k i) (gvv k j)=0 := by
  induction k with
  --> ⊢ ∀ (i j : ℕ), j < 0 → j < i → lab i = lab j → (ip (gvv 0 i)) (gvv 0 j) = 0
  | zero=>simp
  | succ k H=>
    --> H : ∀ (i j : ℕ), j < k → j < i → lab i = lab j → (ip (gvv k i)) (gvv k j) = 0
    --> ⊢ ∀ (i j : ℕ), j < k + 1 → j < i → lab i = lab j → (ip (gvv (k + 1) i)) (gvv (k + 1) j) = 0
    intro i j a b c
    --> i j : ℕ;  a : j < k + 1;  b : j < i;  c : lab i = lab j
    rw [gvs k j,if_neg (by omega),gvs]
    --> ⊢ (ip (if k < i ∧ lab i = lab k then gvv k i - ((ip (gvv k i)) (gvv k k) / (ip (gvv k k)) (gvv k k)) • gvv k k else gvv k i)) (gvv k j) = 0
    split_ifs with d
    swap;/-> d : ¬(k < i ∧ lab i = lab k)  ⊢ (ip (gvv k i)) (gvv k j) = 0 -/ exact H i j (by grind) b c
    --> d : k < i ∧ lab i = lab k
    --> ⊢ (ip (gvv k i - ((ip (gvv k i)) (gvv k k) / (ip (gvv k k)) (gvv k k)) • gvv k k)) (gvv k j) = 0
    simp only [map_sub,map_smul,LinearMap.sub_apply,LinearMap.smul_apply,smul_eq_mul]
    --> ⊢ (ip (gvv k i)) (gvv k j) - (ip (gvv k i)) (gvv k k) / (ip (gvv k k)) (gvv k k) * (ip (gvv k k)) (gvv k j) = 0
    by_cases e:j=k
    --> e : j = k
    · rw [e,div_mul_cancel_of_imp (ip0 _ _),sub_self]
    --> e : ¬j = k
    rw [H i j (by omega) b c,H k j (by omega) (by omega) (by omega)];/-> ⊢ 0 - (ip (gvv k i)) (gvv k k) / (ip (gvv k k)) (gvv k k) * 0 = 0 -/ simp
def orb (i:Fin 22) := lin 110 (oc i) bs
lemma orbe (i) : orb i=lin 110 (oc i) bs := by unfold orb;/-> ⊢ lin 110 (oc ↑i) bs = lin 110 (oc ↑i) bs -/ exact Eq.refl _
lemma orbo (h:Facts) (i j:Fin 22) (l:lab i=lab j) : ip (orb i) (orb j)=if i=j then 1 else 0 := by
  have e (i:Fin 22):orb i=(1/√(gnm i))•gvv 22 i:=by simp only [orb,gvv,lin,oc,smul_sum,mul_smul]
  simp only [e,map_smul,LinearMap.smul_apply,smul_eq_mul]
  --> ⊢ 1 / √(gnm ↑j) * (1 / √(gnm ↑i) * (ip (gvv 22 ↑i)) (gvv 22 ↑j)) = if i = j then 1 else 0
  rcases lt_trichotomy i j with c|rfl|c
  --> c : i < j
  · rw [ip_c,gvo 22 j i i.2 c l.symm];/-> ⊢ 1 / √(gnm ↑j) * (1 / √(gnm ↑i) * 0) = if i = j then 1 else 0 -/ simp [c.ne]
  --> l : lab ↑i = lab ↑i
  --> ⊢ 1 / √(gnm ↑i) * (1 / √(gnm ↑i) * (ip (gvv 22 ↑i)) (gvv 22 ↑i)) = if i = i then 1 else 0
  · have p:=((And.left (And.right (And.right (And.right (And.right (And.right (And.right (And.right (And.right (And.right (And.right (And.right (And.right (And.right (And.right (And.right (And.right (And.right (And.right (And.right (And.right (And.right (And.right (And.right (And.right h)))))))))))))))))))))))))) i i.2
    --> p : 0 < gnm ↑i
    have:ip (gvv 22 i) (gvv 22 i)=gnm i:=by simp only [gvv,lin_2,bsS,gnm]
    rw [this,if_pos rfl];have:=sqrt_pos.2 p;field_simp;/-> this : 0 < √(gnm ↑i)  ⊢ gnm ↑i = √(gnm ↑i) ^ 2 -/ rw [sq_sqrt p.le]
  --> c : j < i
  rw [gvo 22 i j j.2 c l];simp [c.ne']
lemma dsp (f g) : ds (pt f) (pt g)=(f 0-g 0)^2+(f 1-g 1)^2+(f 2-g 2)^2 := rfl
lemma bsm (a b) : ml (bs a) (bs b)=hW a b•ga (ha a+ha b) (pt (hX a b)) := ml_ga (hap a) (hap b) _ _
lemma mll (n c d) : ml (lin n c bs) (lin n d bs)=∑ p∈range n×ˢrange n,(c p.1*d p.2)•ml (bs p.1) (bs p.2) := by
  ext x;simp only [ml_ap,lin_ap,sum_ap,sum_product,sum_mul_sum,SchwartzMap.smul_apply,smul_eq_mul]
  --> x : Space
  --> ⊢ ∑ i ∈ range n, ∑ j ∈ range n, c i * (bs i) x * (d j * (bs j) x) = ∑ x_1 ∈ range n, ∑ i ∈ range n, c x_1 * d i * ((bs x_1) x * (bs i) x)
  exact sC fun _=>sC fun _=>by ring
lemma orbT (i) : TT (orb i) (orb i)=∑ a∈range 110,oc i a*∑ b∈range 110,oc i b*hT a b := by
  have e (a b):HH 0 (bs a) (bs b)=hT a b:=HH_ga (hap a) (hap b) 0 _ _
  simp only [orb,lin_2,←e,HH_ap,zero_mul,add_zero]
lemma linV (N c) : ∑ n,C1 (AA n) (ml (lin N c bs) (lin N c bs))=∑ a∈range N,c a*∑ b∈range N,c b*hV a b := by
  simp only [mll,map_sum];rw [sum_comm,sum_product]
  --> ⊢ ∑ x ∈ range N, ∑ y ∈ range N, ∑ x_1, (C1 (AA x_1)) ((c (x, y).1 * c (x, y).2) • (ml (bs (x, y).1)) (bs (x, y).2)) = …
  refine sC fun a=>?_
  --> a : ℕ
  --> ⊢ ∑ y ∈ range N, ∑ x, (C1 (AA x)) ((c (a, y).1 * c (a, y).2) • (ml (bs (a, y).1)) (bs (a, y).2)) = c a * ∑ b ∈ range N, c b * hV a b
  rw [mul_sum];refine sC fun b=>?_
  --> b : ℕ
  --> ⊢ ∑ x, (C1 (AA x)) ((c (a, b).1 * c (a, b).2) • (ml (bs (a, b).1)) (bs (a, b).2)) = c a * (c b * hV a b)
  simp only [bsm,map_smul,C1g (add_pos (hap a) (hap b)),hV,sum_range,mul_sum,smul_eq_mul,mul_assoc,AA,dsp]
lemma orbV (i) : ∑ n,C1 (AA n) (ml (orb i) (orb i))=∑ a∈range 110,oc i a*∑ b∈range 110,oc i b*hV a b := by rw [orbe,linV]
lemma twof : two=∑ a∈range 110,∑ b∈range (a+1),∑ c∈range 110,∑ d∈range (c+1),eri a b c d*wt6 a b c d := by
  have p (a b c d):eri c d a b=eri a b c d:=by
    have k (x y z):ke x y z=ke y x z:=by rw [ke,ke,add_comm x y,mul_comm x y]
    unfold eri;rw [k,mul_comm (hW c d)];congr 2;/-> ⊢ (hX c d 0 - hX a b 0) ^ 2 + (hX c d 1 - hX a b 1) ^ 2 + (hX c d 2 - hX a b 2) ^ 2 = (hX a b 0 - hX c d 0) ^ 2 + (hX a b 1 - hX c d 1) ^ 2 + (hX a b 2 - hX c d 2) ^ 2 -/ ring
  have s (a):=sum_comm (s:=range (a+1)) (t:=range 110) (f:=fun b c=>∑ d∈range (c+1),eri a b c d*wt6 a b c d)
  --> s : ∀ (a : ℕ), ∑ x ∈ range (a + 1), ∑ y ∈ range 110, ∑ d ∈ range (y + 1), eri a x y d * wt6 a x y d = ∑ y ∈ range 110, ∑ x ∈ range (a + 1), ∑ d ∈ range (y + 1), eri a x y d * wt6 a x y d
  simp only [s];rw [tfold,two];refine sC fun a=>sC fun c=>?_
  --> a c : ℕ
  --> ⊢ ∑ b ∈ range (a + 1), ∑ d ∈ range (c + 1), eri a b c d * (wt6 a b c d + if c < a then wt6 c d a b else 0) = ∑ x ∈ range (a + 1), ∑ d ∈ range (c + 1), eri a x c d * wt6 a x c d + if c < a then ∑ x ∈ range (c + 1), ∑ d ∈ range (a + 1), eri c x a d * wt6 c x a d else 0
  by_cases h:c<a<;>simp only [h,if_true,if_false,add_zero,mul_add,sum_add_distrib]
  --> h : c < a
  --> ⊢ ∑ x ∈ range (a + 1), ∑ x_1 ∈ range (c + 1), eri a x c x_1 * wt6 a x c x_1 + ∑ x ∈ range (a + 1), ∑ x_1 ∈ range (c + 1), eri a x c x_1 * wt6 c x_1 a x = ∑ x ∈ range (a + 1), ∑ x_1 ∈ range (c + 1), eri a x c x_1 * wt6 a x c x_1 + …
  refine congrArg _ ?_;rw [sum_comm];/-> ⊢ ∑ y ∈ range (c + 1), ∑ x ∈ range (a + 1), eri a x c y * wt6 c y a x = … -/ exact sC fun d=>sC fun b=>by rw [p a b c d]
lemma twoe : two=∑ a∈range 110,∑ b∈range 110,∑ c∈range 110,∑ d∈range 110,eri a b c d*wt4 a b c d := by
  have w (a b):hW a b=hW b a:=by unfold hW;congr 1;/-> ⊢ -(ha a * ha b / (ha a + ha b)) * ((hx a 0 - hx b 0) ^ 2 + (hx a 1 - hx b 1) ^ 2 + (hx a 2 - hx b 2) ^ 2) = -(ha b * ha a / (ha b + ha a)) * ((hx b 0 - hx a 0) ^ 2 + (hx b 1 - hx a 1) ^ 2 + (hx b 2 - hx a 2) ^ 2) -/ ring
  have x (a b k):hX a b k=hX b a k:=by unfold hX;/-> ⊢ (ha a * hx a k + ha b * hx b k) / (ha a + ha b) = (ha b * hx b k + ha a * hx a k) / (ha b + ha a) -/ ring
  have p (a b c d):eri a b c d=eri b a c d:=by simp only [eri,w a b,x a b,add_comm (ha a) (ha b)]
  have q (a b c d):eri a b c d=eri a b d c:=by simp only [eri,w c d,x c d,add_comm (ha c) (ha d)]
  have r (n a b):∑ c∈range n,∑ d∈range n,eri a b c d*wt4 a b c d=∑ c∈range n,∑ d∈range (c+1),eri a b c d*wt5 a b c d:=by
    rw [tfold];refine sC fun c=>sC fun d=>?_
    --> c d : ℕ
    --> ⊢ (eri a b c d * wt4 a b c d + if d < c then eri a b d c * wt4 a b d c else 0) = eri a b c d * wt5 a b c d
    rw [wt5,q a b d c];/-> ⊢ (eri a b c d * wt4 a b c d + if d < c then eri a b c d * wt4 a b d c else 0) = eri a b c d * (wt4 a b c d + if d < c then wt4 a b d c else 0) -/ split_ifs<;>ring
  simp only [r];rw [tfold,twof];unfold wt6;refine sC fun a=>sC fun b=>?_
  --> a b : ℕ
  --> ⊢ ∑ c ∈ range 110, ∑ d ∈ range (c + 1), eri a b c d * (wt5 a b c d + if b < a then wt5 b a c d else 0) = ∑ c ∈ range 110, ∑ d ∈ range (c + 1), eri a b c d * wt5 a b c d + if b < a then ∑ c ∈ range 110, ∑ d ∈ range (c + 1), eri b a c d * wt5 b a c d else 0
  by_cases h:b<a<;>simp only [h,if_true,if_false,add_zero,mul_add,sum_add_distrib,p b a]
lemma orb2 : ∑ i:Fin 22,∑ j:Fin 22,qq i*qq j*(C2 (ml (orb i) (orb i)) (ml (orb j) (orb j))-(if lab i=lab j then 1 else 0)*C2 (ml (orb i) (orb j)) (ml (orb i) (orb j)))=two := by
  have e (a b c d):C2 (ml (bs a) (bs b)) (ml (bs c) (bs d))=eri a b c d:=by
    simp only [bsm,map_smul,LinearMap.smul_apply,smul_eq_mul,C2g (add_pos (hap a) (hap b)) (add_pos (hap c) (hap d))]
    --> ⊢ hW c d * (hW a b * ke (ha a + ha b) (ha c + ha d) (ds (pt (hX a b)) (pt (hX c d)))) = eri a b c d
    rw [mul_left_comm,←mul_assoc,dsp,eri]
  have f (N p q r s):C2 (ml (lin N p bs) (lin N q bs)) (ml (lin N r bs) (lin N s bs))=∑ a∈range N,∑ b∈range N,∑ c∈range N,∑ d∈range N,p a*q b*(r c*s d*eri a b c d):=by
    rw [mll _ p,map_sum C2,LinearMap.sum_apply]
    --> ⊢ ∑ d ∈ range N ×ˢ range N, (C2 ((p d.1 * q d.2) • (ml (bs d.1)) (bs d.2))) ((ml (lin N r bs)) (lin N s bs)) = …
    simp only [map_smul,LinearMap.smul_apply];/-> ⊢ ∑ x ∈ range N ×ˢ range N, (p x.1 * q x.2) • (C2 ((ml (bs x.1)) (bs x.2))) ((ml (lin N r bs)) (lin N s bs)) = … -/ simp only [mll,map_sum,map_smul,e,smul_eq_mul,mul_sum,sum_product]
  rw [twoe];simp only [wt4,orbe,f,mul_sum,←sum_sub_distrib,sum_comm (s:=(univ:Finset (Fin 22))) (t:=range 110)]
  refine sC fun a=>sC fun b=>sC fun c=>sC fun d=>?_
  --> a b c d : ℕ
  --> ⊢ ∑ x, ∑ x_1, qq x * qq x_1 * (oc (↑x) a * oc (↑x) b * (oc (↑x_1) c * oc (↑x_1) d * eri a b c d) - (if lab ↑x = lab ↑x_1 then 1 else 0) * (oc (↑x) a * oc (↑x_1) b * (oc (↑x) c * oc (↑x_1) d * eri a b c d))) = eri a b c d * (dq a b * dq c d - ∑ g ∈ range 4, dg g a c * dg g b d)
  simp only [dq,dg,sum_range (n:=22),sum_mul_sum]
  --> ⊢ … = eri a b c d * (∑ i, ∑ j, ch (lab ↑i) * (oc (↑i) a * oc (↑i) b) * (ch (lab ↑j) * (oc (↑j) c * oc (↑j) d)) - ∑ x ∈ range 4, ∑ i, ∑ j, ↑(if lab ↑i = x then 1 else 0) * (oc (↑i) a * oc (↑i) c) * (↑(if lab ↑j = x then 1 else 0) * (oc (↑j) b * oc (↑j) d)))
  simp only [sum_comm (t:=(univ:Finset (Fin 22))) (s:=range 4),←sum_sub_distrib,mul_sum univ]
  --> ⊢ … = ∑ x, ∑ i, eri a b c d * (ch (lab ↑x) * (oc (↑x) a * oc (↑x) b) * (ch (lab ↑i) * (oc (↑i) c * oc (↑i) d)) - ∑ x_1 ∈ range 4, ↑(if lab ↑x = x_1 then 1 else 0) * (oc (↑x) a * oc (↑x) c) * (↑(if lab ↑i = x_1 then 1 else 0) * (oc (↑i) b * oc (↑i) d)))
  refine sum_congr rfl fun i _=>sum_congr rfl fun j _=>?_
  --> i : Fin 22;  x✝¹ : i ∈ univ;  j : Fin 22;  x✝ : j ∈ univ
  --> ⊢ qq i * qq j * (oc (↑i) a * oc (↑i) b * (oc (↑j) c * oc (↑j) d * eri a b c d) - (if lab ↑i = lab ↑j then 1 else 0) * (oc (↑i) a * oc (↑j) b * (oc (↑i) c * oc (↑j) d * eri a b c d))) = eri a b c d * (ch (lab ↑i) * (oc (↑i) a * oc (↑i) b) * (ch (lab ↑j) * (oc (↑j) c * oc (↑j) d)) - ∑ x ∈ range 4, ↑(if lab ↑i = x then 1 else 0) * (oc (↑i) a * oc (↑i) c) * (↑(if lab ↑j = x then 1 else 0) * (oc (↑j) b * oc (↑j) d)))
  have l (i):lab i<4:=by unfold lab;/-> ⊢ (if i < 8 then 0 else if i < 16 then 1 else if i < 19 then 2 else 3) < 4 -/ split_ifs<;>omega
  have p:=l i;have q:=l j
  --> p : lab ↑i < 4;  q : lab ↑j < 4
  unfold qq;generalize lab i=u at p ⊢;generalize lab j=v at q ⊢
  --> u : ℕ;  p : u < 4;  v : ℕ;  q : v < 4
  --> ⊢ ch u * ch v * (… - (if u = v then 1 else 0) * …) = eri a b c d * (ch u * (oc (↑i) a * oc (↑i) b) * (ch v * (oc (↑j) c * oc (↑j) d)) - ∑ x ∈ range 4, ↑(if u = x then 1 else 0) * (oc (↑i) a * oc (↑i) c) * (↑(if v = x then 1 else 0) * (oc (↑j) b * oc (↑j) d)))
  simp only [sum_range_succ,sum_range_zero]
  interval_cases u<;>interval_cases v<;>simp only [ch,Nat.reduceLT,Nat.reduceEqDiff,if_true,if_false]<;>push_cast<;>ring
end Z
end

noncomputable section
open MeasureTheory Real Filter Topology
open Finset hiding inf sup
namespace Z
open Numerics
lemma ehu : EH orb=upp := by
  rw [EH,upp,←orb2,sum_range (n:=22),sum_add_distrib]
  simp only [JK,←mul_sum (univ:Finset (Fin 2)),←orbV,←orbT,qq];ring
lemma fini (h:Facts) (L U:ℝ) (a:L≤0) {l0 u0:ℝ} (k:l0≤low∧upp<u0) (b:L≤l0) (c:u0≤U) : Claim L∧¬Claim U := by
  obtain ⟨p,q⟩:=k
  --> p : l0 ≤ low;  q : upp < u0
  obtain ⟨ψ,s,e⟩:=slat orb (orbo h) U (by rw [ehu];/-> ⊢ upp < U -/ exact q.trans_le c)
  --> ψ : (Fin 22 → Space) → ℝ;  s : particles.IsState ψ;  e : particles.energy ψ < U
  have l:∀ y∈particles.energy '' {ψ|particles.IsState ψ},L≤y:=Set.forall_mem_image.2 fun ψ s=>lowr h a (b.trans p) ψ s
  have m:=Set.mem_image_of_mem particles.energy (show ψ∈{ψ|particles.IsState ψ} from s)
  --> m : particles.energy ψ ∈ particles.energy '' {ψ | particles.IsState ψ}
  exact ⟨le_csInf ⟨_,m⟩ l,((csInf_le ⟨L,l⟩ m).trans_lt e).not_ge⟩
end Z
end

theorem main : Facts → Claim (-75.8106) ∧ ¬Claim (-52.5308) :=
  fun h=>Z.fini h _ _ (by norm_num) (And.left (And.right (And.right (And.right (And.right (And.right (And.right (And.right (And.right (And.right (And.right (And.right (And.right (And.right (And.right (And.right (And.right (And.right (And.right (And.right (And.right (And.right (And.right (And.right (And.right (And.right h)))))))))))))))))))))))))) (by norm_num) (by norm_num)
```
